# BeHO far from a surface: bounds proved in Lean

## Problem

I want rigorous lower and upper bounds on the energy of interaction between a distant surface and the radical BeHO (SMILES [BeH][O]), in hartree. A perfect conductor fills the half-space z ≤ 0, where the wave function vanishes, and the lowest nucleus is at z = 15 bohr. Each charge q has an instantaneous mirror image of charge −q, and the energy includes half of the Coulomb energy between all the charges and all the images. The interaction is the lowest energy with the surface minus that without it. Otherwise the Hamiltonian is the nonrelativistic Coulomb one, with fixed point nuclei, and the energy includes their repulsion. The Lean file below gives their positions in bohr.

## Result

The exact value is between -7.9716 and 9.384401.

## The claim in Lean 4

```lean
import Mathlib

open MeasureTheory

abbrev Space := EuclideanSpace ℝ (Fin 3)

/-- `N` quantum particles: their masses, their potential energy, and a condition on their wave function. -/
structure Particles (N : ℕ) where
  mass : Fin N → ℝ
  potential : (Fin N → Space) → ℝ
  Allowed : ((Fin N → Space) → ℝ) → Prop

def Particles.IsState {N : ℕ} (S : Particles N) (ψ : (Fin N → Space) → ℝ) : Prop :=
  ContDiff ℝ (⊤ : ℕ∞) ψ ∧ HasCompactSupport ψ ∧ S.Allowed ψ ∧ ∫ x, ψ x ^ 2 = 1

noncomputable def kinetic {N : ℕ} (mass : Fin N → ℝ) (ψ : (Fin N → Space) → ℝ)
    (x : Fin N → Space) : ℝ :=
  ∑ i, ∑ k, fderiv ℝ ψ x (Pi.single i (EuclideanSpace.single k 1)) ^ 2 / (2 * mass i)

noncomputable def Particles.energy {N : ℕ} (S : Particles N) (ψ : (Fin N → Space) → ℝ) : ℝ :=
  ∫ x, (kinetic S.mass ψ x + S.potential x * ψ x ^ 2)

noncomputable def Particles.groundEnergy {N : ℕ} (S : Particles N) : ℝ :=
  sInf (S.energy '' {ψ | S.IsState ψ})

/-- The Pauli principle for electrons, of which the first `up` have spin up and the rest spin down. -/
def Pauli {N : ℕ} (up : ℕ) (ψ : (Fin N → Space) → ℝ) : Prop :=
  ∀ i j : Fin N, i ≠ j → (i.val < up ↔ j.val < up) → ∀ x, ψ (x ∘ Equiv.swap i j) = -ψ x

/-- The Coulomb energy of electrons at `x`, among nuclei given as (charge, position). -/
noncomputable def coulomb {N : ℕ} (nuclei : List (ℝ × Space)) (x : Fin N → Space) : ℝ :=
  ∑ i, ((∑ j ∈ Finset.Iio i, 1 / ‖x i - x j‖) - (nuclei.map fun n => n.1 / ‖x i - n.2‖).sum)

/-- The Coulomb repulsion of the nuclei, with each pair counted once. -/
noncomputable def nuclearRepulsion : List (ℝ × Space) → ℝ
  | [] => 0
  | n :: rest => (rest.map fun m => n.1 * m.1 / ‖n.2 - m.2‖).sum + nuclearRepulsion rest

/-- `N` electrons, `up` of them with spin up, among fixed nuclei. -/
noncomputable def molecule (N up : ℕ) (nuclei : List (ℝ × Space)) : Particles N where
  mass _ := 1
  potential x := coulomb nuclei x + nuclearRepulsion nuclei
  Allowed := Pauli up

/-- The same particles, with a further condition on their wave function. -/
def Particles.restrict {N : ℕ} (S : Particles N) (P : ((Fin N → Space) → ℝ) → Prop) : Particles N :=
  { S with Allowed := fun ψ => S.Allowed ψ ∧ P ψ }

/-- The same particles, with `V` added to their potential energy. -/
def Particles.perturb {N : ℕ} (S : Particles N) (V : (Fin N → Space) → ℝ) : Particles N :=
  { S with potential := fun x => S.potential x + V x }

/-- The energy levels, by the min-max principle. They are counted from 0, with multiplicity. -/
noncomputable def Particles.level {N : ℕ} (S : Particles N) (k : ℕ) : ℝ :=
  sInf {E | ∃ ψ : Fin (k + 1) → (Fin N → Space) → ℝ, ∀ c : Fin (k + 1) → ℝ, ∑ a, c a ^ 2 = 1 →
    S.IsState (∑ a, c a • ψ a) ∧ S.energy (∑ a, c a • ψ a) ≤ E}

noncomputable def mean {N : ℕ} (f ψ : (Fin N → Space) → ℝ) : ℝ :=
  ∫ x, f x * ψ x ^ 2

/-- The value of `A` in the ground state, or its least value if there are several: the lower limit of
`A ψ` as the energy of `ψ` tends to the lowest. -/
noncomputable def Particles.groundValue {N : ℕ} (S : Particles N) (A : ((Fin N → Space) → ℝ) → ℝ) : ℝ :=
  sSup {a | ∃ ε > 0, ∀ ψ, S.IsState ψ → S.energy ψ ≤ S.groundEnergy + ε → a ≤ A ψ}

/-- The same particles, kept inside `region` by a hard wall. -/
def Particles.confine {N : ℕ} (S : Particles N) (region : Set Space) : Particles N :=
  S.restrict fun ψ => ∀ x, ψ x ≠ 0 → ∀ i, x i ∈ region

/-- The energy of the nuclei, and of electrons at `x`, with their images in a conductor that fills z ≤ 0. -/
noncomputable def imageEnergy {N : ℕ} (nuclei : List (ℝ × Space)) (x : Fin N → Space) : ℝ :=
  let charges : List (ℝ × Space) := nuclei ++ List.ofFn fun i => (-1, x i)
  (charges.map fun a =>
    (charges.map fun b => a.1 * -b.1 / ‖a.2 - !₂[b.2 0, b.2 1, -b.2 2]‖).sum).sum / 2

/-- `molecule` above a surface that its electrons can't enter. The images are `κ` times a conductor's. -/
noncomputable def aboveSurface (κ : ℝ) (N up : ℕ) (nuclei : List (ℝ × Space)) : Particles N :=
  ((molecule N up nuclei).perturb fun x => κ * imageEnergy nuclei x).confine {r | 0 < r 2}

noncomputable def nuclei : List (ℝ × Space) :=
  [(4, !₂[1.533, 0, 15]), (8, !₂[-1.27, 0, 15]), (1, !₂[4.026, 0, 15])]

noncomputable def quantity : ℝ :=
  (aboveSurface 1 13 7 nuclei).groundEnergy - (molecule 13 7 nuclei).groundEnergy

def Claim (bound : ℝ) : Prop :=
  bound ≤ quantity
```

No numerical facts are assumed, so `Facts` below is just `True`.

## Proof

Comments that start with `-->` or `/->` are Lean's own output: what is new in the first goal and its hypotheses before the next tactic, apart from very long entries. In them, … is a subterm that hasn't changed since that goal or hypothesis was last shown.

```lean
set_option maxHeartbeats 2000000
noncomputable section
open Function
abbrev X := Fin 13 → Space
def Sm (f:X→ℝ) := ContDiff ℝ (⊤:ℕ∞) f ∧ HasCompactSupport f
def ee (i:Fin 13) (k:Fin 3) : X := Pi.single i (EuclideanSpace.single k 1)
def K (i:Fin 13) (f:X→ℝ) (x:X) := ∑ k, fderiv ℝ f x (ee i k)^2/2
def Dom (D:Set Space) (i:Fin 13) (f:X→ℝ) := ∀ x, f x≠0 → x i∈D
def Good (D:Set Space) (v:Space→ℝ) := ∀ i f, Sm f → Dom D i f → Integrable fun x => v (x i)*f x^2
def Up : Set Space := {r | 0<r 2}
variable {f:X→ℝ}
lemma Sm.d (h:Sm f) : Differentiable ℝ f := h.1.differentiable (by simp)
lemma csq (h:HasCompactSupport f) : HasCompactSupport fun x => f x^2 := h.comp_left (g:=fun t:ℝ=>t^2) (by simp)
lemma Sm.i (h:Sm f) : Integrable fun x => f x^2 := (h.1.continuous.pow 2).integrable_of_hasCompactSupport (csq h.2)
lemma Sm.dc (h:Sm f) (v:X) : Continuous fun x => fderiv ℝ f x v := (h.1.continuous_fderiv (by simp)).clm_apply continuous_const
lemma Sm.k (h:Sm f) (i) : Integrable (K i f) := integrable_finset_sum _ fun k _ =>
  (((h.dc _).pow 2).integrable_of_hasCompactSupport (csq (h.2.fderiv_apply ℝ _))).div_const _
lemma K0 (i f x) : 0≤K i f x := by unfold K; positivity
lemma zn (r:Space) : |r 2|≤‖r‖ := PiLp.norm_apply_le r 2
lemma rad (h:HasCompactSupport f) : ∃ R>0, ∀ x∈tsupport f, ∀ i, ‖x i‖≤R := by
  obtain ⟨R,a,b⟩ := h.isCompact.isBounded.exists_pos_norm_le
  --> R : ℝ;  a : R > 0;  b : ∀ x ∈ tsupport f, ‖x‖ ≤ R
  exact ⟨R,a,fun x hx i => (norm_le_pi_norm x i).trans (b x hx)⟩
instance haarX : (volume:Measure X).IsAddHaarMeasure := Measure.pi.isAddHaarMeasure _
lemma cv (A:X≃L[ℝ]X) (b:X) : ∃ c:ℝ, 0<c ∧ ∀ g:X→ℝ, Integrable g → Integrable (fun x=>g (A x+b)) ∧ ∫ x,g (A x+b) = c*∫ x,g x := by
  have h := Measure.isAddLeftInvariant_eq_smul ((volume:Measure X).map A) volume
  --> h : Measure.map (⇑A) volume = (Measure.map (⇑A) volume).addHaarScalarFactor volume • volume
  have p := Measure.addHaarScalarFactor_pos_of_isAddHaarMeasure ((volume:Measure X).map A) volume
  --> p : 0 < (Measure.map (⇑A) volume).addHaarScalarFactor volume
  generalize Measure.addHaarScalarFactor ((volume:Measure X).map A) volume = c at h p
  --> c : NNReal;  h : Measure.map (⇑A) volume = c • volume;  p : 0 < c
  have m : MeasurableEmbedding A := A.toHomeomorph.measurableEmbedding
  refine ⟨c,p,fun g hg => ⟨?_,?_⟩⟩
  --> g : X → ℝ;  hg : Integrable g volume  ⊢ Integrable (fun x => g (A x + b)) volume
  · apply (m.integrable_map_iff (g:=fun x=>g (x+b))).1
    --> ⊢ Integrable (fun x => g (x + b)) (Measure.map (⇑A) volume)
    rw [h]; /-> ⊢ Integrable (fun x => g (x + b)) (c • volume) -/ exact (hg.comp_add_right b).smul_measure_nnreal
  --> g : X → ℝ;  hg : Integrable g volume  ⊢ ∫ (x : X), g (A x + b) = ↑c * ∫ (x : X), g x
  · rw [←m.integral_map (fun x=>g (x+b)),h,integral_smul_nnreal_measure,integral_add_right_eq_self]; /-> ⊢ c • ∫ (x : X), g x ∂volume = ↑c * ∫ (x : X), g x -/ rfl
lemma ci (h:Continuous f) (c:HasCompactSupport f) (i) : Integrable fun x:X => 1/‖x i‖*f x^2 := by
  obtain ⟨R,_,hR⟩ := rad c
  --> R : ℝ;  left✝ : R > 0;  hR : ∀ x ∈ tsupport f, ∀ (i : Fin 13), ‖x i‖ ≤ R
  have a (k:Fin 13) : IntegrableOn (fun r:Space => if k=i then 1/‖r‖ else 1) (Metric.ball 0 (R+1)) := by
    by_cases e:k=i <;> simp only [e,if_true,if_false]
    --> e : k = i  ⊢ IntegrableOn (fun r => 1 / ‖r‖) (Metric.ball 0 (R + 1)) volume
    · apply integrableOn_ball_of_norm_le_rpow (C:=1) (α:=1) (by simp) (by simp)
      --> ⊢ ∀ᵐ (x : Space) ∂volume.restrict (Metric.ball 0 (R + 1)), ‖1 / ‖x‖‖ ≤ 1 * ‖x‖ ^ (-1)
      · simp [Real.rpow_neg_one]
      --> ⊢ AEStronglyMeasurable (fun r => 1 / ‖r‖) volume
      · exact Measurable.aestronglyMeasurable (by fun_prop)
    --> e : ¬k = i  ⊢ IntegrableOn (fun r => 1) (Metric.ball 0 (R + 1)) volume
    · exact integrableOn_const measure_ball_lt_top.ne
  have b := Integrable.fintype_prod fun k => (a k).integrable_indicator measurableSet_ball
  --> b : Integrable (fun x => ∏ i_1, (Metric.ball 0 (R + 1)).indicator (fun r => if i_1 = i then 1 / ‖r‖ else 1) (x i_1)) (Measure.pi fun k => volume)
  obtain ⟨C,hC⟩ := (csq c).exists_bound_of_continuous (h.pow 2)
  --> C : ℝ;  hC : ∀ (x : X), ‖f x ^ 2‖ ≤ C
  refine (b.mul_bdd (h.pow 2).aestronglyMeasurable (.of_forall hC)).congr (.of_forall fun x => ?_)
  --> x : Fin 13 → Space
  --> ⊢ (fun x => (∏ i_1, (Metric.ball 0 (R + 1)).indicator (fun r => if i_1 = i then 1 / ‖r‖ else 1) (x i_1)) * (f ^ 2) x) x = (fun x => 1 / ‖x i‖ * f x ^ 2) x
  by_cases e:f x=0
  --> e : f x = 0
  · simp [e]
  --> e : ¬f x = 0
  have this (k) : x k∈Metric.ball 0 (R+1) := by have := hR x (subset_tsupport _ e) k; simp; /-> this : ‖x k‖ ≤ R  ⊢ ‖x k‖ < R + 1 -/ linarith
  simp [Set.indicator_of_mem (this _)]
lemma ci2 (h:Sm f) (A:X≃L[ℝ]X) (b:X) (i) : Integrable fun x:X => 1/‖(A x+b) i‖*f x^2 := by
  obtain ⟨c,_,H⟩ := cv A b
  --> c : ℝ;  left✝ : 0 < c
  --> H : ∀ (g : X → ℝ), Integrable g volume → Integrable (fun x => g (A x + b)) volume ∧ ∫ (x : X), g (A x + b) = c * ∫ (x : X), g x
  let e := A.toHomeomorph.trans (Homeomorph.addRight b)
  have q (x) : e.symm (A x+b)=x := e.symm_apply_apply x
  simpa only [comp_apply,q] using (H _ (ci (h.1.continuous.comp e.symm.continuous) (h.2.comp_homeomorph e.symm) i)).1
lemma gn (D p) : Good D fun r=>1/‖r-p‖ := fun i f h _ => by
  --> ⊢ Integrable (fun x => (fun r => 1 / ‖r - p‖) (x i) * f x ^ 2) volume
  simpa [sub_eq_add_neg] using ci2 h (.refl ℝ X) (fun _=> -p) i
lemma cp (h:Sm f) (i j) : Integrable fun x:X => 1/‖x i-x j‖*f x^2 := by
  by_cases e:j=i
  --> e : j = i
  · simp [e]
  --> e : ¬j = i
  let A:X≃ₗ[ℝ]X := {
    toFun := fun x=>x-Pi.single i (x j), invFun := fun x=>x+Pi.single i (x j)
    map_add' := by intros; simp [Pi.single_add]; /-> x✝ y✝ : X  ⊢ x✝ + y✝ - (Pi.single i (x✝ j) + Pi.single i (y✝ j)) = x✝ - Pi.single i (x✝ j) + (y✝ - Pi.single i (y✝ j)) -/ abel
    map_smul' := by intros; /-> m✝ : ℝ;  x✝ : X  ⊢ m✝ • x✝ - Pi.single i ((m✝ • x✝) j) = (RingHom.id ℝ) m✝ • (x✝ - Pi.single i (x✝ j)) -/ simp [Pi.single_smul,smul_sub]
    left_inv := by intro x; /-> x : X  ⊢ (fun x => x + Pi.single i (x j)) ((fun x => x - Pi.single i (x j)) x) = x -/ simp [e]
    right_inv := by intro x; simp [e] }
  simpa [A] using ci2 h A.toContinuousLinearEquiv 0 i
structure W where
  w : Space→Space→ℝ
  m : ∀ i j, Measurable fun x:X=>w (x i) (x j)
  p : ∀ a b,0≤w a b
  l : ∀ a b,w a b≤1/‖a-b‖
abbrev FS := Finset (Fin 13)
def V (w:W) (E:ℝ) (S:FS) (v:Fin 13→Space→ℝ) (x:X) := ∑ i∈S,v i (x i)+∑ i∈S,∑ k∈S,w.w (x i) (x k)-E
def den (w E S v) (f:X→ℝ) (x:X) := ∑ i∈S,K i f x+V w E S v x*f x^2
def An (S:FS) (f:X→ℝ) := ∀ i∈S,∀ j∈S,i≠j → (i.val<7 ↔ j.val<7) → ∀ x,f (x∘Equiv.swap i j)= -f x
def P (w E S v) (D:Fin 13→Set Space) := ∀ f,Sm f → An S f → (∀ i∈S,Dom (D i) i f) → 0≤∫ x,den w E S v f x
lemma di (w E) {S:FS} {v:Fin 13→Space→ℝ} {D:Fin 13→Set Space} (h:Sm f) (g:∀ i,Good (D i) (v i)) (d:∀ i∈S,Dom (D i) i f) : Integrable (den w E S v f) := by
  unfold den V
  --> ⊢ Integrable (fun x => ∑ i ∈ S, K i f x + (∑ i ∈ S, v i (x i) + ∑ i ∈ S, ∑ k ∈ S, w.w (x i) (x k) - E) * f x ^ 2) volume
  simp only [sub_mul,add_mul,Finset.sum_mul]
  --> ⊢ Integrable (fun x => ∑ i ∈ S, K i f x + (∑ i ∈ S, v i (x i) * f x ^ 2 + ∑ x_1 ∈ S, ∑ i ∈ S, w.w (x x_1) (x i) * f x ^ 2 - E * f x ^ 2)) volume
  refine (integrable_finset_sum _ fun i _=>h.k i).add (((integrable_finset_sum _ fun i a=>g i i f h (d i a)).add (integrable_finset_sum _ fun i _=>integrable_finset_sum _ fun j _=>?_)).sub (h.i.const_mul E))
  --> i : Fin 13;  x✝¹ : i ∈ S;  j : Fin 13;  x✝ : j ∈ S
  --> ⊢ Integrable (fun x => w.w (x i) (x j) * f x ^ 2) volume
  refine (cp h i j).mono' ((w.m i j).aestronglyMeasurable.mul h.i.1) (.of_forall fun x=>?_)
  --> x : X  ⊢ ‖w.w (x i) (x j) * f x ^ 2‖ ≤ 1 / ‖x i - x j‖ * f x ^ 2
  rw [Real.norm_of_nonneg (mul_nonneg (w.p _ _) (sq_nonneg _))]
  --> ⊢ w.w (x i) (x j) * f x ^ 2 ≤ 1 / ‖x i - x j‖ * f x ^ 2
  exact mul_le_mul_of_nonneg_right (w.l _ _) (sq_nonneg _)
lemma aff (h:Sm f) (A:X≃L[ℝ]X) (b:X) : Sm (fun x=>f (A x+b)) ∧ ∀ x v,fderiv ℝ (fun x=>f (A x+b)) x v=fderiv ℝ f (A x+b) (A v) :=
  ⟨⟨h.1.comp (A.contDiff.add contDiff_const),h.2.comp_homeomorph (A.toHomeomorph.trans (Homeomorph.addRight b))⟩,fun x v=>
  DFunLike.congr_fun ((h.d _).hasFDerivAt.comp x (A.hasFDerivAt.add_const b)).fderiv v⟩
lemma sw (w E) (v:Space→ℝ) {S:FS} (h:Sm f) {j k} (hj:j∈S) (hk:k∈S) (s:ℝ) (hs:s^2=1) :
    Sm (fun x=>s*f (x∘Equiv.swap j k)) ∧ ∫ x,den w E S (fun _=>v) (fun x=>s*f (x∘Equiv.swap j k)) x=∫ x,den w E S (fun _=>v) f x := by
  let e := Equiv.swap j k
  let A:X≃L[ℝ]X := (LinearEquiv.funCongrLeft ℝ Space e).toContinuousLinearEquiv
  have ha (x) : A x=x∘e := rfl
  obtain ⟨a,b⟩ := aff h A 0
  --> a : Sm fun x => f (A x + 0)
  --> b : ∀ (x v : X), (fderiv ℝ (fun x => f (A x + 0)) x) v = (fderiv ℝ f (A x + 0)) (A v)
  simp only [add_zero,ha] at a b
  --> a : Sm fun x => f (x ∘ ⇑e)
  --> b : ∀ (x v : X), (fderiv ℝ (fun x => f (x ∘ ⇑e)) x) v = (fderiv ℝ f (x ∘ ⇑e)) (v ∘ ⇑e)
  refine ⟨⟨contDiff_const.mul a.1,a.2.mul_left⟩,?_⟩
  --> ⊢ ∫ (x : X), den w E S (fun x => v) (fun x => s * f (x ∘ ⇑(Equiv.swap j k))) x = ∫ (x : X), den w E S (fun x => v) f x
  have su (g:Fin 13→ℝ) : ∑ i∈S,g (e i)=∑ i∈S,g i := Finset.sum_equiv e (by intro i; simp only [e]; grind) (by simp)
  have m := (volume_measurePreserving_piCongrLeft (fun _:Fin 13=>Space) e).symm.integral_comp' (den w E S (fun _=>v) f)
  --> m : ∫ (x : Fin 13 → Space), den w E S (fun x => v) f ((MeasurableEquiv.piCongrLeft (fun x => Space) e).symm x) = ∫ (y : Fin 13 → Space), den w E S (fun x => v) f y
  rw [←m]; congr 1; funext x
  --> x : X  ⊢ … = den w E S (fun x => v) f ((MeasurableEquiv.piCongrLeft (fun x => Space) e).symm x)
  change den w E S _ (fun x=>s*f (x∘e)) x=den w E S _ f (x∘e)
  --> ⊢ den w E S (fun x => v) (fun x => s * f (x ∘ ⇑e)) x = den w E S (fun x => v) f (x ∘ ⇑e)
  have q (i l) : ee i l∘e=ee (e i) l := by
    funext n; simp only [ee,comp_apply,Pi.single_apply,e]; /-> n : Fin 13  ⊢ (if (Equiv.swap j k) n = i then EuclideanSpace.single l 1 else 0) = if n = (Equiv.swap j k) i then EuclideanSpace.single l 1 else 0 -/ grind
  have r (i) : K i (fun x=>s*f (x∘e)) x=K (e i) f (x∘e) := by
    simp [K,fderiv_const_mul (a.d x),b,q,mul_pow,hs]
  simp only [den,V,r,mul_pow,hs,one_mul,comp_apply]
  --> ⊢ ∑ x_1 ∈ S, K (e x_1) f (x ∘ ⇑e) + (∑ x_1 ∈ S, v (x x_1) + ∑ i ∈ S, ∑ k ∈ S, w.w (x i) (x k) - E) * f (x ∘ ⇑e) ^ 2 = ∑ i ∈ S, K i f (x ∘ ⇑e) + (∑ x_1 ∈ S, v (x (e x_1)) + ∑ x_1 ∈ S, ∑ x_2 ∈ S, w.w (x (e x_1)) (x (e x_2)) - E) * f (x ∘ ⇑e) ^ 2
  rw [su (fun i=>K i f (x∘e)),su (fun i=>v (x i)),su (fun i=>∑ k∈S,w.w (x i) (x (e k)))]
  --> ⊢ ∑ i ∈ S, K i f (x ∘ ⇑e) + … = ∑ i ∈ S, K i f (x ∘ ⇑e) + (∑ i ∈ S, v (x i) + ∑ i ∈ S, ∑ k ∈ S, w.w (x i) (x (e k)) - E) * f (x ∘ ⇑e) ^ 2
  simp only [fun i=>su (fun k=>w.w (x i) (x k))]
lemma sqs (T:FS) (a:Fin 13→ℝ) (h:∀ i∈T,∀ k∈T,a i≠0 → a k≠0 → k=i) : (∑ i∈T,a i)^2=∑ i∈T,a i^2 := by
  simp only [sq,Finset.sum_mul_sum]
  --> ⊢ ∑ i ∈ T, ∑ j ∈ T, a i * a j = ∑ x ∈ T, a x * a x
  refine Finset.sum_congr rfl fun i hi=>Finset.sum_eq_single_of_mem i hi fun k hk n=>?_
  --> i : Fin 13;  hi : i ∈ T;  k : Fin 13;  hk : k ∈ T;  n : k ≠ i  ⊢ a i * a k = 0
  have := h i hi k hk
  --> this : a i ≠ 0 → a k ≠ 0 → k = i
  rw [mul_eq_zero]; /-> ⊢ a i = 0 ∨ a k = 0 -/ tauto
lemma anti {w E S v D j} (g:Good D v) (hj:j∉S) (H:P w E (insert j S) (fun _=>v) fun _=>D) (h:Sm f) (an:An S f) (d:∀ i∈insert j S,Dom D i f)
    (sep:∀ x∈tsupport f,∀ i,i≠j → x i 2<x j 2) : 0≤∫ x,den w E (insert j S) (fun _=>v) f x := by
  let T := (insert j S).filter fun k=>(k.val<7 ↔ j.val<7)
  have mt (k) : k∈T ↔ (k=j ∨ k∈S) ∧ (k.val<7 ↔ j.val<7) := by simp only [T,Finset.mem_filter,Finset.mem_insert]
  let F (k) (x:X) := (if k=j then 1 else -1)*f (x∘Equiv.swap j k)
  have a (k) (hk:k∈T) : Sm (F k) ∧ ∫ x,den w E (insert j S) (fun _=>v) (F k) x=∫ x,den w E (insert j S) (fun _=>v) f x :=
    sw w E v h (by simp) (Finset.mem_filter.1 hk).1 _ (by split_ifs <;> simp)
  --> a : ∀ k ∈ T, Sm (F k) ∧ ∫ (x : X), den w E (insert j S) (fun x => v) (F k) x = ∫ (x : X), den w E (insert j S) (fun x => v) f x
  have b (k) (hk:k∈T) : ∀ i∈insert j S,Dom D i (F k) := fun i hi x hx=>by
    --> k : Fin 13;  hk : k ∈ T;  i : Fin 13;  hi : i ∈ insert j S;  x : X;  hx : F k x ≠ 0  ⊢ x i ∈ D
    simpa using d (Equiv.swap j k i) (by have := (mt k).1 hk; clear * - this hi; grind) _ (right_ne_zero_of_mul hx)
  have u (x i k) (hi:x∈tsupport (F i)) (hk:x∈tsupport (F k)) : k=i := by
    have z (i k) (hi:x∈tsupport (F i)) (n:k≠i) : x k 2<x i 2 := by
      have t : tsupport (F i)⊆(fun x:X=>x∘Equiv.swap j i)⁻¹' tsupport f := closure_minimal (fun x hx=>subset_tsupport f (right_ne_zero_of_mul hx)) ((isClosed_tsupport f).preimage (continuous_pi fun n=>continuous_apply (Equiv.swap j i n)))
      simpa using sep _ (t hi) (Equiv.swap j i k) (by clear * - n; /-> ⊢ (Equiv.swap j i) k ≠ j -/ grind)
    by_contra n
    --> n : ¬k = i  ⊢ False
    exact lt_asymm (z i k hi n) (z k i hk (Ne.symm n))
  have p := H (fun x=>∑ k∈T,F k x) ⟨ContDiff.sum fun k hk=>(a k hk).1.1,by
    --> ⊢ HasCompactSupport fun x => ∑ k ∈ T, F k x
    rw [←Finset.sum_fn]; exact Finset.sum_induction _ HasCompactSupport (fun _ _=>HasCompactSupport.add) HasCompactSupport.zero fun k hk=>(a k hk).1.2⟩ (by
    --> ⊢ An (insert j S) fun x => ∑ k ∈ T, F k x
    intro p hp q hq n s x
    --> p : Fin 13;  hp : p ∈ insert j S;  q : Fin 13;  hq : q ∈ insert j S;  n : p ≠ q;  s : ↑p < 7 ↔ ↑q < 7
    --> x : Fin 13 → Space
    --> ⊢ (fun x => ∑ k ∈ T, F k x) (x ∘ ⇑(Equiv.swap p q)) = -(fun x => ∑ k ∈ T, F k x) x
    rw [←Finset.sum_neg_distrib]
    --> ⊢ (fun x => ∑ k ∈ T, F k x) (x ∘ ⇑(Equiv.swap p q)) = ∑ x_1 ∈ T, -F x_1 x
    rw [Finset.mem_insert] at hp hq
    --> hp : p = j ∨ p ∈ S;  hq : q = j ∨ q ∈ S
    refine Finset.sum_equiv (Equiv.swap p q) (by intro i; rw [mt,mt]; clear * - hp hq s; grind) fun k hk=>?_
    --> k : Fin 13;  hk : k ∈ T  ⊢ F k (x ∘ ⇑(Equiv.swap p q)) = -F ((Equiv.swap p q) k) x
    rw [mt] at hk
    --> hk : (k = j ∨ k ∈ S) ∧ (↑k < 7 ↔ ↑j < 7)
    simp only [F]
    --> ⊢ (if k = j then 1 else -1) * f ((x ∘ ⇑(Equiv.swap p q)) ∘ ⇑(Equiv.swap j k)) = -((if (Equiv.swap p q) k = j then 1 else -1) * f (x ∘ ⇑(Equiv.swap j ((Equiv.swap p q) k))))
    clear * - hp hq s n hk an hj
    by_cases c:(p=j ∧ q=k) ∨ (q=j ∧ p=k)
    --> c : p = j ∧ q = k ∨ q = j ∧ p = k
    · rcases c with ⟨rfl,rfl⟩|⟨rfl,rfl⟩ <;> simp [n,n.symm,comp_def,Equiv.swap_comm]
    --> c : ¬(p = j ∧ q = k ∨ q = j ∧ p = k)
    by_cases c2:k=j ∧ (p=j ∨ q=j)
    --> c2 : k = j ∧ (p = j ∨ q = j)
    · rcases c2 with ⟨rfl,rfl|rfl⟩ <;> simp [n,n.symm,comp_def,Equiv.swap_comm]
    --> c2 : ¬(k = j ∧ (p = j ∨ q = j))
    have sg : Equiv.swap p q k=j ↔ k=j := by clear an; grind
    obtain ⟨a,b,ha,hb,ab,sp,e⟩ : ∃ a b, a∈S ∧ b∈S ∧ a≠b ∧ (a.val<7 ↔ b.val<7) ∧ ∀ i,Equiv.swap p q (Equiv.swap j k i)=Equiv.swap j (Equiv.swap p q k) (Equiv.swap a b i) := by
      clear an
      by_cases pj:p=j
      --> pj : p = j
      · refine ⟨q,k,?_,?_,?_,?_,?_⟩ <;> grind (splits:=40)
      --> pj : ¬p = j
      by_cases qj:q=j
      --> qj : q = j
      · refine ⟨p,k,?_,?_,?_,?_,?_⟩ <;> grind (splits:=40)
      --> qj : ¬q = j
      refine ⟨p,q,?_,?_,?_,?_,?_⟩ <;> grind (splits:=40)
    have := an a ha b hb ab sp (x∘Equiv.swap j (Equiv.swap p q k))
    --> this : f ((x ∘ ⇑(Equiv.swap j ((Equiv.swap p q) k))) ∘ ⇑(Equiv.swap a b)) = -f (x ∘ ⇑(Equiv.swap j ((Equiv.swap p q) k)))
    simp only [comp_def,e,sg] at this ⊢
    --> this : (f fun x_1 => x ((Equiv.swap j ((Equiv.swap p q) k)) ((Equiv.swap a b) x_1))) = -f fun x_1 => x ((Equiv.swap j ((Equiv.swap p q) k)) x_1)
    --> ⊢ ((if k = j then 1 else -1) * f fun x_1 => x ((Equiv.swap j ((Equiv.swap p q) k)) ((Equiv.swap a b) x_1))) = -((if k = j then 1 else -1) * f fun x_1 => x ((Equiv.swap j ((Equiv.swap p q) k)) x_1))
    rw [this,mul_neg]) (fun i hi x hx=>by
    --> i : Fin 13;  hi : i ∈ insert j S;  x : X;  hx : (fun x => ∑ k ∈ T, F k x) x ≠ 0
    --> ⊢ x i ∈ (fun x => D) i
    obtain ⟨k,hk,n⟩ := Finset.exists_ne_zero_of_sum_ne_zero hx
    --> k : Fin 13;  hk : k ∈ T;  n : F k x ≠ 0
    exact b k hk i hi x n)
  --> p : 0 ≤ ∫ (x : X), den w E (insert j S) (fun x => v) (fun x => ∑ k ∈ T, F k x) x
  have e (x) : den w E (insert j S) (fun _=>v) (fun x=>∑ k∈T,F k x) x=∑ k∈T,den w E (insert j S) (fun _=>v) (F k) x := by
    have r := sqs T (F · x) fun i _ k _ a b=>u x i k (subset_tsupport _ a) (subset_tsupport _ b)
    --> r : (∑ i ∈ T, F i x) ^ 2 = ∑ i ∈ T, F i x ^ 2
    have s (v) := sqs T (fun k=>fderiv ℝ (F k) x v) fun i _ k _ a b=>u x i k (support_fderiv_subset ℝ fun z=>a (by simp [z])) (support_fderiv_subset ℝ fun z=>b (by simp [z]))
    --> s : ∀ (v : X), (∑ i ∈ T, (fderiv ℝ (F i) x) v) ^ 2 = ∑ i ∈ T, (fderiv ℝ (F i) x) v ^ 2
    simp only [den,K,fderiv_fun_sum fun k hk=>(a k hk).1.d x,ContinuousLinearMap.sum_apply,r,s,Finset.sum_add_distrib,Finset.mul_sum,Finset.sum_div]
    --> ⊢ ∑ i ∈ insert j S, ∑ x_1, ∑ i_1 ∈ T, (fderiv ℝ (F i_1) x) (ee i x_1) ^ 2 / 2 + ∑ i ∈ T, V w E (insert j S) (fun x => v) x * F i x ^ 2 = ∑ x_1 ∈ T, ∑ i ∈ insert j S, ∑ k, (fderiv ℝ (F x_1) x) (ee i k) ^ 2 / 2 + ∑ x_1 ∈ T, V w E (insert j S) (fun x => v) x * F x_1 x ^ 2
    simp only [Finset.sum_comm (t:=T)]
  --> e : ∀ (x : X), den w E (insert j S) (fun x => v) (fun x => ∑ k ∈ T, F k x) x = ∑ k ∈ T, den w E (insert j S) (fun x => v) (F k) x
  simp only [e] at p
  --> p : 0 ≤ ∫ (x : X), ∑ k ∈ T, den w E (insert j S) (fun x => v) (F k) x
  rw [integral_finset_sum _ fun k hk=>di w E (a k hk).1 (fun _=>g) (b k hk),Finset.sum_congr rfl fun k hk=>(a k hk).2,Finset.sum_const,nsmul_eq_mul] at p
  --> p : 0 ≤ ↑T.card * ∫ (x : X), den w E (insert j S) (fun x => v) f x
  exact nonneg_of_mul_nonneg_right p (Nat.cast_pos.2 (Finset.card_pos.2 ⟨j,by simp [mt]⟩))
lemma dins (w E v f x) {S:FS} {j} (h:j∉S) : den w E (insert j S) v f x=den w E S v f x+K j f x+(v j (x j)+∑ i∈S,(w.w (x j) (x i)+w.w (x i) (x j)))*f x^2 := by
  have : w.w (x j) (x j)=0 := le_antisymm (by simpa using w.l (x j) (x j)) (w.p _ _)
  simp only [den,V,Finset.sum_insert h,Finset.sum_add_distrib,this]; /-> ⊢ K j f x + ∑ i ∈ S, K i f x + (v j (x j) + ∑ i ∈ S, v i (x i) + (0 + ∑ k ∈ S, w.w (x j) (x k) + (∑ x_1 ∈ S, w.w (x x_1) (x j) + ∑ x_1 ∈ S, ∑ k ∈ S, w.w (x x_1) (x k))) - E) * f x ^ 2 = ∑ i ∈ S, K i f x + (∑ i ∈ S, v i (x i) + ∑ x_1 ∈ S, ∑ k ∈ S, w.w (x x_1) (x k) - E) * f x ^ 2 + K j f x + (v j (x j) + (∑ k ∈ S, w.w (x j) (x k) + ∑ x_1 ∈ S, w.w (x x_1) (x j))) * f x ^ 2 -/ ring
lemma rem {w E S v D j} (g:Good D v) (up:Up⊆D) (dec:∀ r:Space,0<r 2 → v r≤13/r 2) (hj:j∉S) (H:P w E (insert j S) (fun _=>v) fun _=>D) : P w E S (fun _=>v) fun _=>D := by
  intro f h an d
  --> f : X → ℝ;  h : Sm f;  an : An S f;  d : ∀ i ∈ S, Dom ((fun x => D) i) i f
  --> ⊢ 0 ≤ ∫ (x : X), den w E S (fun x => v) f x
  obtain ⟨R,R0,hR⟩ := rad h.2
  --> R : ℝ;  R0 : R > 0;  hR : ∀ x ∈ tsupport f, ∀ (i : Fin 13), ‖x i‖ ≤ R
  let G (x) := K j f x+(13+2*S.card)*f x^2
  have iG : Integrable G := (h.k j).add (h.i.const_mul _)
  have iD := di w E h (fun _=>g) d
  --> iD : Integrable (den w E S (fun x => v) f) volume
  suffices ∀ l:ℝ,1≤l → 0≤(∫ x,den w E S (fun _=>v) f x)+l⁻¹*∫ x,G x by
    --> this : ∀ (l : ℝ), 1 ≤ l → 0 ≤ (∫ (x : X), den w E S (fun x => v) f x) + l⁻¹ * ∫ (x : X), G x
    simpa using ge_of_tendsto ((tendsto_inv_atTop_zero.mul_const _).const_add _) (Filter.eventually_atTop.2 ⟨1,this⟩)
  --> ⊢ ∀ (l : ℝ), 1 ≤ l → 0 ≤ (∫ (x : X), den w E S (fun x => v) f x) + l⁻¹ * ∫ (x : X), G x
  intro l l1
  --> l : ℝ;  l1 : 1 ≤ l
  have l0 : 0<l := by linarith
  obtain ⟨A,hA⟩ : ∃ A:X≃L[ℝ]X,∀ x i,A x i=(if i=j then l⁻¹ else 1)•x i :=
    ⟨(LinearEquiv.piCongrRight fun i=>LinearEquiv.smulOfNeZero ℝ Space (if i=j then l⁻¹ else 1) (by split_ifs <;> positivity)).toContinuousLinearEquiv,fun _ _=>rfl⟩
  let b:X := Pi.single j (EuclideanSpace.single 2 (-(2*R+1)))
  have o (x i) (n:i≠j) : (A x+b) i=x i := by simp [hA,b,n]
  have ne {i} (hi:i∈S) : i≠j := fun e=>hj (e▸hi)
  obtain ⟨s,df⟩ := aff h A b
  --> s : Sm fun x => f (A x + b)
  --> df : ∀ (x v : X), (fderiv ℝ (fun x => f (A x + b)) x) v = (fderiv ℝ f (A x + b)) (A v)
  have far (x) (hx:A x+b∈tsupport f) : R+l≤x j 2 ∧ ∀ i,i≠j → x i 2≤R := by
    have t (i) := abs_le.1 ((zn _).trans (hR _ hx i))
    --> t : ∀ (i : Fin 13), -R ≤ ((A x + b) i).ofLp 2 ∧ ((A x + b) i).ofLp 2 ≤ R
    refine ⟨?_,fun i n=>by simpa only [o x i n] using (t i).2⟩
    --> ⊢ R + l ≤ (x j).ofLp 2
    have a := (t j).1
    --> a : -R ≤ ((A x + b) j).ofLp 2
    simp [hA,b] at a
    --> a : -R ≤ l⁻¹ * (x j).ofLp 2 + (-1 + -(2 * R))
    have : R+1≤l⁻¹*x j 2 := by linarith
    rw [le_inv_mul_iff₀ l0] at this; /-> this : l * (R + 1) ≤ (x j).ofLp 2 -/ nlinarith
  have d' : ∀ i∈insert j S,Dom D i fun x=>f (A x+b) := by
    intro i hi x hx
    --> i : Fin 13;  hi : i ∈ insert j S;  x : X;  hx : (fun x => f (A x + b)) x ≠ 0  ⊢ x i ∈ D
    rcases Finset.mem_insert.1 hi with e|hi
    --> e : i = j
    · rw [e]; /-> ⊢ x j ∈ D -/ exact up (show 0<x j 2 by linarith [(far x (subset_tsupport f hx)).1])
    --> hi : i ∈ S
    · rw [←o x i (ne hi)]; /-> ⊢ (A x + b) i ∈ D -/ exact d i hi _ hx
  have p := anti g hj H s (by
    --> ⊢ An S fun x => f (A x + b)
    intro p hp q hq n s x
    --> p : Fin 13;  hp : p ∈ S;  q : Fin 13;  hq : q ∈ S;  n : p ≠ q;  s : ↑p < 7 ↔ ↑q < 7
    --> x : Fin 13 → Space  ⊢ (fun x => f (A x + b)) (x ∘ ⇑(Equiv.swap p q)) = -(fun x => f (A x + b)) x
    rw [←an p hp q hq n s]; beta_reduce; congr 1; funext i
    --> i : Fin 13  ⊢ (A (x ∘ ⇑(Equiv.swap p q)) + b) i = ((A x + b) ∘ ⇑(Equiv.swap p q)) i
    have := ne hp; have n2 := ne hq
    --> this : p ≠ j;  n2 : q ≠ j
    have e : Equiv.swap p q i=j ↔ i=j := by clear * - this n2; grind
    simp only [comp_apply,Pi.add_apply,hA,b,Pi.single_apply,e]) d' (by
    --> ⊢ ∀ x ∈ tsupport fun x => f (A x + b), ∀ (i : Fin 13), i ≠ j → (x i).ofLp 2 < (x j).ofLp 2
    intro x hx i n
    --> x : X;  hx : x ∈ tsupport fun x => f (A x + b);  i : Fin 13;  n : i ≠ j
    have t : tsupport (fun x=>f (A x+b))⊆(fun x=>A x+b)⁻¹' tsupport f := closure_minimal (fun x hx=>subset_tsupport f hx) ((isClosed_tsupport f).preimage (by fun_prop))
    have := far x (t hx); /-> this : R + l ≤ (x j).ofLp 2 ∧ ∀ (i : Fin 13), i ≠ j → (x i).ofLp 2 ≤ R -/ linarith [this.1,this.2 i n])
  --> p : 0 ≤ ∫ (x : X), den w E (insert j S) (fun x => v) (fun x => f (A x + b)) x
  obtain ⟨c,c0,hc⟩ := cv A b
  --> c : ℝ;  c0 : 0 < c
  --> hc : ∀ (g : X → ℝ), Integrable g volume → Integrable (fun x => g (A x + b)) volume ∧ ∫ (x : X), g (A x + b) = c * ∫ (x : X), g x
  obtain ⟨i1,e⟩ := hc (fun x=>den w E S (fun _=>v) f x+l⁻¹*G x) (iD.add (iG.const_mul _))
  --> i1 : Integrable (fun x => den w E S (fun x => v) f (A x + b) + l⁻¹ * G (A x + b)) volume
  --> e : ∫ (x : X), den w E S (fun x => v) f (A x + b) + l⁻¹ * G (A x + b) = c * ∫ (x : X), den w E S (fun x => v) f x + l⁻¹ * G x
  rw [integral_add iD (iG.const_mul _),integral_const_mul] at e
  --> e : … = c * ((∫ (a : X), den w E S (fun x => v) f a) + l⁻¹ * ∫ (a : X), G a)
  refine nonneg_of_mul_nonneg_right ((p.trans (integral_mono (di w E s (fun _=>g) d') i1 fun x=>?_)).trans_eq e) c0
  --> x : X
  --> ⊢ den w E (insert j S) (fun x => v) (fun x => f (A x + b)) x ≤ den w E S (fun x => v) f (A x + b) + l⁻¹ * G (A x + b)
  have ae (i k) : A (ee i k)=(if i=j then l⁻¹ else 1)•ee i k := by
    funext n; rw [hA,Pi.smul_apply]; /-> n : Fin 13  ⊢ (if n = j then l⁻¹ else 1) • ee i k n = (if i = j then l⁻¹ else 1) • ee i k n -/ by_cases e:n=i <;> simp [ee,e]
  have k (i) : K i (fun x=>f (A x+b)) x=(if i=j then l⁻¹ else 1)^2*K i f (A x+b) := by
    simp only [K,df,ae,map_smul,smul_eq_mul,mul_pow,Finset.mul_sum,mul_div_assoc]
  have e1 : den w E S (fun _=>v) (fun x=>f (A x+b)) x=den w E S (fun _=>v) f (A x+b) := by
    have a (i) (hi:i∈S) := o x i (ne hi)
    --> a : ∀ i ∈ S, (A x + b) i = x i
    have a2 (i) (hi:i∈S) : K i (fun x=>f (A x+b)) x=K i f (A x+b) := by simp [k,ne hi]
    simp +contextual only [den,V,a,a2]
  --> e1 : den w E S (fun x => v) (fun x => f (A x + b)) x = den w E S (fun x => v) f (A x + b)
  rw [dins _ _ _ _ _ hj,e1,k,if_pos rfl]
  --> ⊢ den w E S (fun x => v) f (A x + b) + l⁻¹ ^ 2 * K j f (A x + b) + (v (x j) + ∑ i ∈ S, (w.w (x j) (x i) + w.w (x i) (x j))) * f (A x + b) ^ 2 ≤ …
  have k1 := mul_le_mul_of_nonneg_right (pow_le_of_le_one (inv_pos.2 l0).le (inv_le_one_of_one_le₀ l1) two_ne_zero) (K0 j f (A x+b))
  --> k1 : l⁻¹ ^ 2 * K j f (A x + b) ≤ l⁻¹ * K j f (A x + b)
  simp only [G]
  --> ⊢ … ≤ den w E S (fun x => v) f (A x + b) + l⁻¹ * (K j f (A x + b) + (13 + 2 * ↑(Finset.card S)) * f (A x + b) ^ 2)
  by_cases z:f (A x+b)=0
  --> z : f (A x + b) = 0
  · rw [z]; /-> ⊢ … + … * 0 ^ 2 ≤ den w E S (fun x => v) f (A x + b) + l⁻¹ * (K j f (A x + b) + (13 + 2 * ↑(Finset.card S)) * 0 ^ 2) -/ linarith
  --> z : ¬f (A x + b) = 0
  obtain ⟨f1,f2⟩ := far x (subset_tsupport f z)
  --> f1 : R + l ≤ (x j).ofLp 2;  f2 : ∀ (i : Fin 13), i ≠ j → (x i).ofLp 2 ≤ R
  have v1 : v (x j)≤13/l := (dec _ (by linarith)).trans (by gcongr; /-> ⊢ l ≤ (x j).ofLp 2 -/ linarith)
  have v2 : ∑ i∈S,(w.w (x j) (x i)+w.w (x i) (x j))≤∑ i∈S,2*(1/l) := Finset.sum_le_sum fun i hi=>by
    --> i : Fin 13;  hi : i ∈ S  ⊢ w.w (x j) (x i) + w.w (x i) (x j) ≤ 2 * (1 / l)
    have a : x j 2-x i 2≤‖x j-x i‖ := (abs_le.1 (zn (x j-x i))).2
    have b : 1/‖x j-x i‖≤1/l := by gcongr; /-> ⊢ l ≤ ‖x j - x i‖ -/ linarith [f2 i (ne hi)]
    have c := w.l (x i) (x j)
    --> c0 : 0 < c✝
    --> hc : ∀ (g : X → ℝ), Integrable g volume → … ∧ ∫ (x : X), g (A x + b✝) = c✝ * ∫ (x : X), g x
    --> e : ∫ (x : X), den w E S (fun x => v) f (A x + b✝) + l⁻¹ * G (A x + b✝) = c✝ * ((∫ (a : X), den w E S (fun x => v) f a) + l⁻¹ * ∫ (a : X), G a)
    --> c : w.w (x i) (x j) ≤ 1 / ‖x i - x j‖
    rw [norm_sub_rev] at c; /-> c : w.w (x i) (x j) ≤ 1 / ‖x j - x i‖ -/ linarith [w.l (x j) (x i)]
  have := mul_le_mul_of_nonneg_right (add_le_add v1 v2) (sq_nonneg (f (A x+b)))
  --> this : (v (x j) + ∑ i ∈ S, (w.w (x j) (x i) + w.w (x i) (x j))) * f (A x + b) ^ 2 ≤ (13 / l + ∑ i ∈ S, 2 * (1 / l)) * f (A x + b) ^ 2
  simp only [Finset.sum_const,nsmul_eq_mul,div_eq_mul_inv] at this
  --> this : … ≤ (13 * l⁻¹ + ↑(Finset.card S) * (2 * (1 * l⁻¹))) * f (A x + b) ^ 2
  linarith
lemma rems {w E v D} (g:Good D v) (up:Up⊆D) (dec:∀ r:Space,0<r 2 → v r≤13/r 2) (H:P w E .univ (fun _=>v) fun _=>D) (S) : P w E S (fun _=>v) fun _=>D := by
  rw [←compl_compl S]; generalize Sᶜ=T
  --> T : FS  ⊢ P w E Tᶜ (fun x => v) fun x => D
  induction T using Finset.induction with
  --> ⊢ P w E ∅ᶜ (fun x => v) fun x => D
  | empty => simpa using H
  --> j : Fin 13;  T : Finset (Fin 13);  n : j ∉ T;  ih : P w E Tᶜ (fun x => v) fun x => D
  --> ⊢ P w E (insert j T)ᶜ (fun x => v) fun x => D
  | insert j T n ih => exact rem (j:=j) g up dec (by simp) (by rwa [Finset.insert_compl_insert n])
lemma mulc (h:Sm f) {c:ℝ→ℝ} (hc:ContDiff ℝ (⊤:ℕ∞) c) (j) : Sm (fun x=>c (x j 2)*f x) ∧ ∀ i x,K i (fun x=>c (x j 2)*f x) x=c (x j 2)^2*K i f x+
    if i=j then deriv c (x j 2)^2/2*f x^2+c (x j 2)*deriv c (x j 2)*f x*fderiv ℝ f x (ee j 2) else 0 := by
  let L:X→L[ℝ]ℝ := (EuclideanSpace.proj (2:Fin 3):Space→L[ℝ]ℝ).comp (ContinuousLinearMap.proj j)
  refine ⟨⟨(hc.comp L.contDiff).mul h.1,h.2.mul_left⟩,fun i x=>?_⟩
  --> i : Fin 13;  x : X
  have : fderiv ℝ (fun x:X=>c (x j 2)*f x) x=_ := (((hc.differentiable (by simp) _).hasDerivAt.comp_hasFDerivAt x L.hasFDerivAt).mul (h.d x).hasFDerivAt).fderiv
  --> this : fderiv ℝ (fun x => c ((x j).ofLp 2) * f x) x = (c ∘ ⇑L) x • fderiv ℝ f x + f x • deriv c (L x) • L
  simp only [K,this]
  --> ⊢ ∑ x_1, ((c ∘ ⇑L) x • fderiv ℝ f x + f x • deriv c (L x) • L) (ee i x_1) ^ 2 / 2 = c ((x j).ofLp 2) ^ 2 * ∑ k, (fderiv ℝ f x) (ee i k) ^ 2 / 2 + …
  by_cases e:i=j <;> simp [Fin.sum_univ_three,L,ee,e] <;> ring
structure Cut (c s:ℝ→ℝ) : Prop where
  a : ContDiff ℝ (⊤:ℕ∞) c
  b : ContDiff ℝ (⊤:ℕ∞) s
  o : ∀ z,c z^2+s z^2=1
  z : ∀ z≤0,c z=0
lemma ims {w E v u h D B c s} (g:Good D v) (gu:Good B u) (gh:Good B h) (up:Up⊆D) (C:Cut c s)
    (ha:∀ j f,Sm f → Dom B j f → 0≤∫ x,K j f x+h (x j)*f x^2)
    (le:∀ r∈B,(deriv c (r 2)^2+deriv s (r 2)^2)/2+c (r 2)^2*v r+s (r 2)^2*h r≤u r)
    (H:∀ S,P w E S (fun _=>v) fun _=>D) : P w E .univ (fun _=>u) fun _=>B := by
  let U (T:FS) (i) := if i∈T then u else v
  let M (T:FS) (i) := if i∈T then B else D
  have G (T i) : Good (M T i) (U T i) := by simp only [M,U]; /-> ⊢ Good (if i ∈ T then B else D) (if i ∈ T then u else v) -/ split_ifs <;> assumption
  suffices ∀ T S:FS,T⊆S → ∀ f,Sm f → (∀ R⊆T,An (S\T∪R) fun x=>(∏ i∈R,c (x i 2))*f x) → (∀ i∈S,Dom (M T i) i f) → 0≤∫ x,den w E S (U T) f x by
    --> this : ∀ (T S : FS), T ⊆ S → ∀ (f : X → ℝ), Sm f → (∀ R ⊆ T, An (S \ T ∪ R) fun x => (∏ i ∈ R, c ((x i).ofLp 2)) * f x) → (∀ i ∈ S, Dom (M T i) i f) → 0 ≤ ∫ (x : X), den w E S (U T) f x
    intro f sm an d
    --> f : X → ℝ;  sm : Sm f;  an : An Finset.univ f;  d : ∀ i ∈ Finset.univ, Dom ((fun x => B) i) i f
    --> ⊢ 0 ≤ ∫ (x : X), den w E Finset.univ (fun x => u) f x
    simpa [U] using this .univ .univ le_rfl f sm (by
      --> ⊢ ∀ R ⊆ Finset.univ, An (Finset.univ \ Finset.univ ∪ R) fun x => (∏ i ∈ R, c ((x i).ofLp 2)) * f x
      intro R _ p hp q hq n s x
      --> C : Cut c s✝
      --> le : ∀ r ∈ B, (deriv c (r.ofLp 2) ^ 2 + deriv s✝ (r.ofLp 2) ^ 2) / 2 + c (r.ofLp 2) ^ 2 * v r + s✝ (r.ofLp 2) ^ 2 * h r ≤ u r
      --> R : FS;  a✝ : R ⊆ Finset.univ;  p : Fin 13;  hp : p ∈ Finset.univ \ Finset.univ ∪ R;  q : Fin 13
      --> hq : q ∈ Finset.univ \ Finset.univ ∪ R;  n : p ≠ q;  s : ↑p < 7 ↔ ↑q < 7;  x : Fin 13 → Space
      --> ⊢ (fun x => (∏ i ∈ R, c ((x i).ofLp 2)) * f x) (x ∘ ⇑(Equiv.swap p q)) = -(fun x => (∏ i ∈ R, c ((x i).ofLp 2)) * f x) x
      simp at hp hq
      --> hp : p ∈ R;  hq : q ∈ R
      beta_reduce
      --> ⊢ (∏ i ∈ R, c (((x ∘ ⇑(Equiv.swap p q)) i).ofLp 2)) * f (x ∘ ⇑(Equiv.swap p q)) = -((∏ i ∈ R, c ((x i).ofLp 2)) * f x)
      rw [an p (by simp) q (by simp) n s,mul_neg]
      --> ⊢ -((∏ i ∈ R, c (((x ∘ ⇑(Equiv.swap p q)) i).ofLp 2)) * f x) = -((∏ i ∈ R, c ((x i).ofLp 2)) * f x)
      congr 2
      --> ⊢ ∏ i ∈ R, c (((x ∘ ⇑(Equiv.swap p q)) i).ofLp 2) = ∏ i ∈ R, c ((x i).ofLp 2)
      exact Finset.prod_equiv (Equiv.swap p q) (by clear * - hp hq; grind) (by simp)) (by simpa [M] using d)
  intro T
  --> T : FS  ⊢ ∀ (S : FS), …
  induction T using Finset.induction with
  | empty =>
    --> ⊢ ∀ (S : FS), ∅ ⊆ S → ∀ (f : X → ℝ), Sm f → (∀ R ⊆ ∅, An (S \ ∅ ∪ R) …) → (∀ i ∈ S, Dom (M ∅ i) i f) → 0 ≤ ∫ (x : X), den w E S (U ∅) f x
    intro S _ f sm an d
    --> S : FS;  a✝ : ∅ ⊆ S;  f : X → ℝ;  sm : Sm f
    --> an : ∀ R ⊆ ∅, An (S \ ∅ ∪ R) fun x => (∏ i ∈ R, c ((x i).ofLp 2)) * f x;  d : ∀ i ∈ S, Dom (M ∅ i) i f
    simpa [U] using H S f sm (by simpa using an) (by simpa [M] using d)
  | insert j T n ih =>
  --> j : Fin 13;  T : Finset (Fin 13);  n : j ∉ T
  --> ih : ∀ (S : FS), T ⊆ S → ∀ (f : X → ℝ), Sm f → (∀ R ⊆ T, An (S \ T ∪ R) fun x => (∏ i ∈ R, c ((x i).ofLp 2)) * f x) → (∀ i ∈ S, Dom (M T i) i f) → 0 ≤ ∫ (x : X), den w E S (U T) f x
  --> ⊢ ∀ (S : FS), insert j T ⊆ S → ∀ (f : X → ℝ), Sm f → (∀ R ⊆ insert j T, An (S \ insert j T ∪ R) …) → (∀ i ∈ S, Dom (M (insert j T) i) i f) → 0 ≤ ∫ (x : X), den w E S (U (insert j T)) f x
  intro S sub f sm an d
  --> S : FS;  sub : insert j T ⊆ S;  f : X → ℝ;  sm : Sm f
  --> an : ∀ R ⊆ insert j T, An (S \ insert j T ∪ R) fun x => (∏ i ∈ R, c ((x i).ofLp 2)) * f x
  --> d : ∀ i ∈ S, Dom (M (insert j T) i) i f
  have hj : j∈S := sub (by simp)
  have eq (S:FS) (hj:j∉S) (x) : den w E S (U (insert j T)) f x=den w E S (U T) f x := by
    have this (i) (hi:i∈S) : U (insert j T) i=U T i := by simp [U,ne_of_mem_of_not_mem hi hj]
    simp +contextual only [den,V,this]
  have d0 (i) (hi:i∈S) (e:i≠j) : Dom (M T i) i f := by simpa [M,e] using d i hi
  obtain ⟨S,m,rfl⟩ : ∃ R:FS,j∉R ∧ insert j R=S := ⟨S.erase j,by simp,Finset.insert_erase hj⟩
  --> ⊢ 0 ≤ ∫ (x : X), den w E (insert j S) (U (insert j T)) f x
  have ne {i} (hi:i∈S) := ne_of_mem_of_not_mem hi m
  --> ne : ∀ {i : Fin 13}, i ∈ S → i ≠ j
  obtain ⟨s1,k1⟩ := mulc sm C.a j
  --> s1 : Sm fun x => c ((x j).ofLp 2) * f x
  --> k1 : ∀ (i : Fin 13) (x : X), K i (fun x => c ((x j).ofLp 2) * f x) x = c ((x j).ofLp 2) ^ 2 * K i f x + if i = j then deriv c ((x j).ofLp 2) ^ 2 / 2 * f x ^ 2 + c ((x j).ofLp 2) * deriv c ((x j).ofLp 2) * f x * (fderiv ℝ f x) (ee j 2) else 0
  obtain ⟨s2,k2⟩ := mulc sm C.b j
  --> s2 : Sm fun x => s ((x j).ofLp 2) * f x
  --> k2 : ∀ (i : Fin 13) (x : X), K i (fun x => s ((x j).ofLp 2) * f x) x = s ((x j).ofLp 2) ^ 2 * K i f x + if i = j then deriv s ((x j).ofLp 2) ^ 2 / 2 * f x ^ 2 + s ((x j).ofLp 2) * deriv s ((x j).ofLp 2) * f x * (fderiv ℝ f x) (ee j 2) else 0
  have dj : Dom B j f := by simpa [M] using d j hj
  have d1 : ∀ i∈insert j S,Dom (M T i) i fun x=>c (x j 2)*f x := by
    intro i hi x hx
    --> i : Fin 13;  hi : i ∈ insert j S;  x : X;  hx : (fun x => c ((x j).ofLp 2) * f x) x ≠ 0
    --> ⊢ x i ∈ M T i
    by_cases e:i=j
    --> e : i = j
    · simp only [e,M,n,if_false]; exact up (not_le.1 fun z=>left_ne_zero_of_mul hx (C.z _ z))
    --> e : ¬i = j
    · exact d0 i hi e x (right_ne_zero_of_mul hx)
  have d2 : ∀ i∈S,Dom (M T i) i fun x=>s (x j 2)*f x := fun i hi x hx=>d0 i (by simp [hi]) (ne hi) x (right_ne_zero_of_mul hx)
  have d3 : Dom B j fun x=>s (x j 2)*f x := fun x hx=>dj x (right_ne_zero_of_mul hx)
  have p1 := ih (insert j S) ((Finset.subset_insert _ _).trans sub) _ s1 (by
    --> ⊢ ∀ R ⊆ T, An (insert j S \ T ∪ R) fun x => (∏ i ∈ R, c ((x i).ofLp 2)) * (c ((x j).ofLp 2) * f x)
    intro R hR
    --> R : FS;  hR : R ⊆ T
    convert an (insert j R) (Finset.insert_subset_insert _ hR) using 1
    --> ⊢ insert j S \ T ∪ R = insert j S \ insert j T ∪ insert j R
    · clear * - n; grind
    --> ⊢ (fun x => …) = fun x => (∏ i ∈ insert j R, c ((x i).ofLp 2)) * f x
    · funext x; rw [Finset.prod_insert (fun h=>n (hR h))]; ring) d1
  --> p1 : 0 ≤ ∫ (x : X), den w E (insert j S) (U T) (fun x => c ((x j).ofLp 2) * f x) x
  have p2 := ih S ((Finset.insert_subset_insert_iff n).1 sub) _ s2 (by
    --> ⊢ ∀ R ⊆ T, An (S \ T ∪ R) fun x => (∏ i ∈ R, c ((x i).ofLp 2)) * (s ((x j).ofLp 2) * f x)
    intro R hR p hp q hq pq sp x
    --> R : FS;  hR : R ⊆ T;  p : Fin 13;  hp : p ∈ S \ T ∪ R;  q : Fin 13;  hq : q ∈ S \ T ∪ R;  pq : p ≠ q
    --> sp : ↑p < 7 ↔ ↑q < 7;  x : Fin 13 → Space
    --> ⊢ (fun x => …) (x ∘ ⇑(Equiv.swap p q)) = -(fun x => (∏ i ∈ R, c ((x i).ofLp 2)) * (s ((x j).ofLp 2) * f x)) x
    have a := an R (hR.trans (Finset.subset_insert _ _)) p (by clear * - hp m; grind) q (by clear * - hq m; grind) pq sp x
    --> a : (fun x => (∏ i ∈ R, c ((x i).ofLp 2)) * f x) (x ∘ ⇑(Equiv.swap p q)) = -(fun x => (∏ i ∈ R, c ((x i).ofLp 2)) * f x) x
    have e : Equiv.swap p q j=j := by clear * - hp hq m n hR; grind
    simp only [comp_apply,e] at a ⊢
    --> a : (∏ x_1 ∈ R, c ((x ((Equiv.swap p q) x_1)).ofLp 2)) * f (x ∘ ⇑(Equiv.swap p q)) = -((∏ x_1 ∈ R, c ((x x_1).ofLp 2)) * f x)
    --> ⊢ (∏ x_1 ∈ R, c ((x ((Equiv.swap p q) x_1)).ofLp 2)) * (s ((x j).ofLp 2) * f (x ∘ ⇑(Equiv.swap p q))) = -((∏ x_1 ∈ R, c ((x x_1).ofLp 2)) * (s ((x j).ofLp 2) * f x))
    linear_combination s (x j 2)*a) d2
  --> p2 : 0 ≤ ∫ (x : X), den w E S (U T) (fun x => s ((x j).ofLp 2) * f x) x
  have i1 := di w E s1 (G T) d1
  --> i1 : Integrable (den w E (insert j S) (U T) fun x => c ((x j).ofLp 2) * f x) volume
  have i2 := di w E s2 (G T) d2
  --> i2 : Integrable (den w E S (U T) fun x => s ((x j).ofLp 2) * f x) volume
  have i3 := (s2.k j).fun_add (gh j _ s2 d3)
  --> i3 : Integrable (fun i => K j (fun x => s ((x j).ofLp 2) * f x) i + h (i j) * (s ((i j).ofLp 2) * f i) ^ 2) volume
  have p := add_nonneg (add_nonneg p1 p2) (ha j _ s2 d3)
  --> p : 0 ≤ ((∫ (x : X), den w E (insert j S) (U T) (fun x => c ((x j).ofLp 2) * f x) x) + ∫ (x : X), den w E S (U T) (fun x => s ((x j).ofLp 2) * f x) x) + ∫ (x : X), K j (fun x => s ((x j).ofLp 2) * f x) x + h (x j) * (s ((x j).ofLp 2) * f x) ^ 2
  rw [←integral_add i1 i2,←integral_add (i1.fun_add i2) i3] at p
  --> p : 0 ≤ ∫ (a : X), den w E (insert j S) (U T) (fun x => c ((x j).ofLp 2) * f x) a + den w E S (U T) (fun x => s ((x j).ofLp 2) * f x) a + (K j (fun x => s ((x j).ofLp 2) * f x) a + h (a j) * (s ((a j).ofLp 2) * f a) ^ 2)
  refine p.trans (integral_mono ((i1.add i2).add i3) (di w E sm (G _) d) fun x=>?_)
  --> x : X
  --> ⊢ den w E (insert j S) (U T) (fun x => c ((x j).ofLp 2) * f x) x + den w E S (U T) (fun x => s ((x j).ofLp 2) * f x) x + (K j (fun x => s ((x j).ofLp 2) * f x) x + h (x j) * (s ((x j).ofLp 2) * f x) ^ 2) ≤ …
  have z (c:ℝ→ℝ) (hc:ContDiff ℝ (⊤:ℕ∞) c) : den w E S (U T) (fun x=>c (x j 2)*f x) x=c (x j 2)^2*den w E S (U T) f x := by
    have a (i) (hi:i∈S) : K i (fun x=>c (x j 2)*f x) x=c (x j 2)^2*K i f x := by simp [(mulc sm hc j).2,ne hi]
    unfold den; rw [Finset.sum_congr rfl a,←Finset.mul_sum]; /-> ⊢ c ((x j).ofLp 2) ^ 2 * ∑ i ∈ S, K i f x + V w E S (U T) x * (fun x => c ((x j).ofLp 2) * f x) x ^ 2 = c ((x j).ofLp 2) ^ 2 * (∑ i ∈ S, K i f x + V w E S (U T) x * f x ^ 2) -/ ring
  simp only [dins _ _ _ _ _ m,eq S m,z c C.a,z s C.b,k1,k2,if_true]
  rw [show U T j=v by simp [U,n],show U (insert j T) j=u by simp [U]]
  have o := (((C.a.differentiable (by simp) (x j 2)).hasDerivAt.fun_pow 2).fun_add ((C.b.differentiable (by simp) (x j 2)).hasDerivAt.fun_pow 2)).deriv
  --> o : deriv (fun i => c i ^ 2 + s i ^ 2) ((x j).ofLp 2) = ↑2 * c ((x j).ofLp 2) ^ (2 - 1) * deriv c ((x j).ofLp 2) + ↑2 * s ((x j).ofLp 2) ^ (2 - 1) * deriv s ((x j).ofLp 2)
  --> ⊢ (long)
  simp [C.o] at o
  --> o : 0 = 2 * c ((x j).ofLp 2) * deriv c ((x j).ofLp 2) + 2 * s ((x j).ofLp 2) * deriv s ((x j).ofLp 2)
  --> ⊢ (long)
  have l : ((deriv c (x j 2)^2+deriv s (x j 2)^2)/2+c (x j 2)^2*v (x j)+s (x j 2)^2*h (x j))*f x^2≤u (x j)*f x^2 := by
    by_cases e:f x=0
    --> e : f x = 0
    · simp [e]
    --> e : ¬f x = 0
    exact mul_le_mul_of_nonneg_right (le _ (dj x e)) (sq_nonneg _)
  have ww : 0≤∑ i∈S,(w.w (x j) (x i)+w.w (x i) (x j)) := Finset.sum_nonneg fun _ _=>add_nonneg (w.p _ _) (w.p _ _)
  linear_combination mul_nonneg ww (sq_nonneg (s (x j 2)*f x))+l+(den w E S (U T) f x+K j f x+(∑ i∈S,(w.w (x j) (x i)+w.w (x i) (x j)))*f x^2)*C.o (x j 2)-f x*fderiv ℝ f x (ee j 2)/2*o
lemma vanish {j} (d:Dom Up j f) {x:X} (h:x j 2≤0) : f x=0 := by_contra fun n=>not_lt.2 h (d x n)
lemma qi (h:Sm f) {j} (d:Dom Up j f) {g:X→ℝ} (i:Integrable g) : Integrable fun x=>f x/x j 2*g x := by
  obtain ⟨L,l⟩ := h.1.lipschitzWith_of_hasCompactSupport h.2 (by simp)
  --> L : NNReal;  l : LipschitzWith L f
  have := h.1.continuous
  --> this : Continuous f
  refine i.bdd_mul (c:=L) (Measurable.aestronglyMeasurable (by fun_prop)) (.of_forall fun x=>?_)
  --> x : X  ⊢ ‖f x / (x j).ofLp 2‖ ≤ ↑L
  have a := l.norm_sub_le x (x-x j 2•ee j 2)
  --> a : ‖f x - f (x - (x j).ofLp 2 • ee j 2)‖ ≤ ↑L * ‖x - (x - (x j).ofLp 2 • ee j 2)‖
  rw [vanish d (x:=x-x j 2•ee j 2) (by simp [ee])] at a
  --> a : ‖f x - 0‖ ≤ ↑L * ‖x - (x - (x j).ofLp 2 • ee j 2)‖
  rw [norm_div]; apply div_le_of_le_mul₀ (norm_nonneg _) L.2
  --> ⊢ ‖f x‖ ≤ ↑L * ‖(x j).ofLp 2‖
  simpa [norm_smul,ee,Pi.norm_single] using a
lemma q1 (h:Sm f) {j} (d:Dom Up j f) : Integrable fun x=>f x/x j 2 := by
  refine (qi h d ((integrableOn_const (C:=(1:ℝ)) h.2.isCompact.measure_lt_top.ne).integrable_indicator (isClosed_tsupport f).measurableSet)).congr (.of_forall fun x=>?_)
  --> x : X
  --> ⊢ (fun x => f x / (x j).ofLp 2 * (tsupport f).indicator (fun x => 1) x) x = (fun x => f x / (x j).ofLp 2) x
  by_cases e:f x=0
  --> e : f x = 0
  · simp [e]
  --> e : ¬f x = 0
  · simp [subset_tsupport f e]
lemma gz : Good Up fun r=>1/r 2 := fun j f h d=>(qi h d (h.1.continuous.integrable_of_hasCompactSupport h.2)).congr (.of_forall fun x=>by ring)
lemma Good.a {D u v} (a:Good D u) (b:Good D v) : Good D fun r=>u r+v r := fun j f h d=>by simpa only [add_mul] using (a j f h d).fun_add (b j f h d)
lemma Good.m {D u} (a:Good D u) (c:ℝ) : Good D fun r=>c*u r := fun j f h d=>by simpa only [mul_assoc] using (a j f h d).const_mul c
lemma gc (D c) : Good D fun _=>c := fun _ _ h _=>h.i.const_mul c
lemma ibp {g G:X→ℝ} (v:X) (a:Integrable g) (b:Integrable G) (h:∀ x,HasDerivAt (fun t:ℝ=>g (x+t•v)) (G x) 0) : ∫ x,G x=0 := by
  simpa using integral_bilinear_hasLineDerivAt_right_eq_neg_left_of_integrable (μ:=volume) (f:=fun _:X=>(1:ℝ)) (f':=fun _=>0) (g:=g) (g':=G) (v:=v) (B:=ContinuousLinearMap.mul ℝ ℝ) (by simp) (by simpa using b) (by simpa using a) (by intros; exact hasDerivAt_const (0:ℝ) (1:ℝ)) (by intros; /-> a✝ : x✝ ∈ tsupport fun x => 1  ⊢ HasLineDerivAt ℝ g (G x✝) x✝ v -/ exact h _)
lemma hardy (j f) (h:Sm f) (d:Dom Up j f) : 0≤∫ x,K j f x+(1/32+(-1/4)*(1/x j 2))*f x^2 := by
  let p (x) := fderiv ℝ f x (ee j 2)
  have ip : Integrable p := (h.dc _).integrable_of_hasCompactSupport (h.2.fderiv_apply ℝ _)
  have df (x) : HasDerivAt (fun t:ℝ=>f (x+t•ee j 2)) (p x) 0 := (h.d x).hasFDerivAt.hasLineDerivAt _
  have i1 : Integrable fun x=>2*f x*p x := ((continuous_const.mul h.1.continuous).mul (h.dc _)).integrable_of_hasCompactSupport h.2.mul_left.mul_right
  have i2 : Integrable fun x=>f x/x j 2*(2*p x-f x/x j 2) := qi h d ((ip.const_mul 2).sub (q1 h d))
  have a := ibp (ee j 2) h.i i1 fun x=>by simpa using (df x).fun_pow 2
  --> a : ∫ (x : X), 2 * f x * p x = 0
  have b := ibp (ee j 2) (gz j f h d) i2 fun x=>by
    --> x : X
    --> ⊢ HasDerivAt (fun t => (fun r => 1 / r.ofLp 2) ((x + t • ee j 2) j) * f (x + t • ee j 2) ^ 2) (f x / (x j).ofLp 2 * (2 * p x - f x / (x j).ofLp 2)) 0
    have e (t:ℝ) : (x+t•ee j 2) j 2=x j 2+t := by simp [ee]
    simp only [e,one_div_mul_eq_div]
    --> ⊢ HasDerivAt (fun t => f (x + t • ee j 2) ^ 2 / ((x j).ofLp 2 + t)) … 0
    by_cases z:x j 2=0
    --> z : (x j).ofLp 2 = 0
    · have f0 := vanish d z.le
      --> f0 : f x = 0
      have p0 : p x=0 := (uniqueDiffWithinAt_Iic (0:ℝ)).eq_deriv _ (df x).hasDerivWithinAt ((hasDerivWithinAt_const (0:ℝ) (Set.Iic 0) (0:ℝ)).congr (fun t ht=>vanish d (by rw [e,z]; simpa using ht)) (by simpa using f0))
      have := (df x).tendsto_slope_zero.pow 2
      --> this : Filter.Tendsto (fun x_1 => (x_1⁻¹ • (f (x + (0 + x_1) • ee j 2) - f (x + 0 • ee j 2))) ^ 2) (nhdsWithin 0 {0}ᶜ) (nhds (p x ^ 2))
      rw [hasDerivAt_iff_tendsto_slope_zero]
      --> ⊢ Filter.Tendsto (fun t => t⁻¹ • (f (x + (0 + t) • ee j 2) ^ 2 / ((x j).ofLp 2 + (0 + t)) - f (x + 0 • ee j 2) ^ 2 / ((x j).ofLp 2 + 0))) (nhdsWithin 0 {0}ᶜ) (nhds …)
      simp [z,f0,p0] at this ⊢
      --> this : Filter.Tendsto (fun x_1 => (x_1⁻¹ * f (x + x_1 • ee j 2)) ^ 2) (nhdsWithin 0 {0}ᶜ) (nhds 0)
      --> ⊢ Filter.Tendsto (fun t => t⁻¹ * (f (x + t • ee j 2) ^ 2 / t)) (nhdsWithin 0 {0}ᶜ) (nhds 0)
      exact this.congr fun t=>by ring
    --> z : ¬(x j).ofLp 2 = 0
    · refine (((df x).fun_pow 2).fun_div ((hasDerivAt_id' (0:ℝ)).const_add (x j 2)) (by simpa using z)).congr_deriv ?_
      --> ⊢ (↑2 * f (x + 0 • ee j 2) ^ (2 - 1) * p x * ((x j).ofLp 2 + 0) - f (x + 0 • ee j 2) ^ 2 * 1) / ((x j).ofLp 2 + 0) ^ 2 = f x / (x j).ofLp 2 * (2 * p x - f x / (x j).ofLp 2)
      simp; /-> ⊢ (2 * f x * p x * (x j).ofLp 2 - f x ^ 2) / (x j).ofLp 2 ^ 2 = … -/ field_simp
  --> b : ∫ (x : X), f x / (x j).ofLp 2 * (2 * p x - f x / (x j).ofLp 2) = 0
  have := integral_mono ((i2.div_const 2).sub' (i1.div_const 8)) ((h.k j).fun_add (((gc Up (1/32)).a (gz.m (-1/4))) j f h d)) (fun x=>by
    --> x : X
    --> ⊢ f x / (x j).ofLp 2 * (2 * p x - f x / (x j).ofLp 2) / 2 - 2 * f x * p x / 8 ≤ K j f x + (fun r => 1 / 32 + -1 / 4 * (1 / r.ofLp 2)) (x j) * f x ^ 2
    simp only [K,Fin.sum_univ_three,p,Pi.sub_apply]
    --> ⊢ f x / (x j).ofLp 2 * (2 * (fderiv ℝ f x) (ee j 2) - f x / (x j).ofLp 2) / 2 - 2 * f x * (fderiv ℝ f x) (ee j 2) / 8 ≤ (fderiv ℝ f x) (ee j 0) ^ 2 / 2 + (fderiv ℝ f x) (ee j 1) ^ 2 / 2 + (fderiv ℝ f x) (ee j 2) ^ 2 / 2 + (1 / 32 + -1 / 4 * (1 / (x j).ofLp 2)) * f x ^ 2
    linear_combination (sq_nonneg (fderiv ℝ f x (ee j 0))+sq_nonneg (fderiv ℝ f x (ee j 1))+sq_nonneg (fderiv ℝ f x (ee j 2)-f x/x j 2+f x/4))/2)
  --> this : ∫ (x : X), f x / (x j).ofLp 2 * (2 * p x - f x / (x j).ofLp 2) / 2 - 2 * f x * p x / 8 ≤ ∫ (x : X), K j f x + (fun r => 1 / 32 + -1 / 4 * (1 / r.ofLp 2)) (x j) * f x ^ 2
  refine le_trans (le_of_eq ?_) this
  --> ⊢ 0 = ∫ (x : X), f x / (x j).ofLp 2 * (2 * p x - f x / (x j).ofLp 2) / 2 - 2 * f x * p x / 8
  refine ((integral_sub (i2.div_const 2) (i1.div_const 8)).trans ?_).symm
  --> ⊢ (∫ (a : X), f a / (a j).ofLp 2 * (2 * p a - f a / (a j).ofLp 2) / 2) - ∫ (a : X), 2 * f a * p a / 8 = 0
  rw [integral_div,integral_div,a,b]; /-> ⊢ 0 / 2 - 0 / 8 = 0 -/ simp
def mir (r:Space) : Space := !₂[r 0,r 1,-r 2]
lemma nr (a b:Space) : ‖a-b‖=√((a 0-b 0)^2+(a 1-b 1)^2+(a 2-b 2)^2) := by simp [EuclideanSpace.norm_eq,Fin.sum_univ_three]
lemma ms (a b:Space) : ‖a-mir b‖^2=‖a-b‖^2+4*a 2*b 2 := by simp [EuclideanSpace.norm_sq_eq,Fin.sum_univ_three,mir]; ring
lemma mc (a b:Space) : ‖a-mir b‖=‖b-mir a‖ := by
  rw [←sq_eq_sq₀ (norm_nonneg _) (norm_nonneg _),ms,ms,norm_sub_rev]; ring
lemma mz (a b:Space) : a 2+b 2≤‖a-mir b‖ := by simpa [mir] using (abs_le.1 (zn (a-mir b))).2
def pt (x:ℝ) : Space := !₂[x,0,15]
def ns (g:Space→ℝ) := 4*g (pt 1.533)+8*g (pt (-1.27))+g (pt 4.026)
def AA (r:Space) := ns fun p=>1/‖r-p‖
def II (r:Space) := ns fun p=>1/‖r-mir p‖
def vv (a b k:ℝ) (r:Space) := -1*AA r+a*II r+k+b*(1/r 2)
lemma g0 (D a k) : Good D fun r=> -1*AA r+a*II r+k := ((((((gn D _).m 4).a ((gn D _).m 8)).a (gn D _)).m _).a (((((gn D _).m 4).a ((gn D _).m 8)).a (gn D _)).m _)).a (gc D k)
lemma gU (a b k) : Good Up (vv a b k) := (g0 _ a k).a (gz.m b)
lemma gA (a k) : Good .univ (vv a 0 k) := by unfold vv; /-> ⊢ Good Set.univ fun r => -1 * AA r + a * II r + k + 0 * (1 / r.ofLp 2) -/ simpa using g0 .univ a k
lemma A0 (r) : 0≤AA r := by unfold AA ns; /-> ⊢ 0 ≤ 4 * (fun p => 1 / ‖r - p‖) (pt 1.533) + 8 * (fun p => 1 / ‖r - p‖) (pt (-1.27)) + (fun p => 1 / ‖r - p‖) (pt 4.026) -/ positivity
lemma I0 (r) : 0≤II r := by unfold II ns; /-> ⊢ 0 ≤ 4 * (fun p => 1 / ‖r - mir p‖) (pt 1.533) + 8 * (fun p => 1 / ‖r - mir p‖) (pt (-1.27)) + (fun p => 1 / ‖r - mir p‖) (pt 4.026) -/ positivity
lemma Ib (r:Space) (z) (z0:0≤z) (h:z≤r 2) : II r≤13*(1/(15+z)) := by
  have a (x) : 1/‖r-mir (pt x)‖≤1/(15+z) := by
    have : r 2+15≤_ := mz r (pt x)
    --> this : r.ofLp 2 + 15 ≤ ‖r - mir (pt x)‖
    gcongr; /-> ⊢ 15 + z ≤ ‖r - mir (pt x)‖ -/ linarith
  unfold II ns; /-> ⊢ 4 * (fun p => 1 / ‖r - mir p‖) (pt 1.533) + 8 * (fun p => 1 / ‖r - mir p‖) (pt (-1.27)) + (fun p => 1 / ‖r - mir p‖) (pt 4.026) ≤ 13 * (1 / (15 + z)) -/ linarith [a 1.533,a (-1.27),a 4.026]
lemma pz (r:Space) (x) : 15-r 2≤‖r-pt x‖ := by
  have : _≤r 2-15 := (abs_le.1 (zn (r-pt x))).1
  --> this : -‖r - pt x‖ ≤ r.ofLp 2 - 15
  linarith
lemma Abd (r:Space) (z) (z0:z<15) (h:r 2≤z) : AA r≤13*(1/(15-z)) := by
  have a (x) : 1/‖r-pt x‖≤1/(15-z) := one_div_le_one_div_of_le (by linarith) (by linarith [pz r x])
  unfold AA ns; /-> ⊢ 4 * (fun p => 1 / ‖r - p‖) (pt 1.533) + 8 * (fun p => 1 / ‖r - p‖) (pt (-1.27)) + (fun p => 1 / ‖r - p‖) (pt 4.026) ≤ 13 * (1 / (15 - z)) -/ linarith [a 1.533,a (-1.27),a 4.026]
lemma AI (r:Space) (z) (z0:z<15) (h:r 2≤z) (p:0<r 2) : (15-z)/(15+z)*AA r≤II r := by
  have a (x) : (15-z)/(15+z)*(1/‖r-pt x‖)≤1/‖r-mir (pt x)‖ := by
    have a : r 2+15≤_ := mz r (pt x)
    --> a : r.ofLp 2 + 15 ≤ ‖r - mir (pt x)‖
    have b : 15-z≤‖r-pt x‖ := by linarith [pz r x]
    have c : 0<‖r-pt x‖ := by linarith
    have d : 0<z := by linarith
    rw [div_mul_div_comm,div_le_div_iff₀ (by positivity) (by linarith)]
    --> ⊢ (15 - z) * 1 * ‖r - mir (pt x)‖ ≤ 1 * ((15 + z) * ‖r - pt x‖)
    apply le_of_sq_le_sq _ (by positivity)
    --> ⊢ ((15 - z) * 1 * ‖r - mir (pt x)‖) ^ 2 ≤ (1 * ((15 + z) * ‖r - pt x‖)) ^ 2
    simp only [mul_pow,ms,show pt x 2=15 from rfl]
    --> ⊢ (15 - z) ^ 2 * 1 ^ 2 * (‖r - pt x‖ ^ 2 + 4 * r.ofLp 2 * 15) ≤ 1 ^ 2 * ((15 + z) ^ 2 * ‖r - pt x‖ ^ 2)
    nlinarith [mul_le_mul_of_nonneg_left (pow_le_pow_left₀ (by linarith) b 2) d.le,mul_le_mul_of_nonneg_left h (sq_nonneg (15-z))]
  unfold AA II ns; /-> ⊢ (15 - z) / (15 + z) * (4 * (fun p => 1 / ‖r - p‖) (pt 1.533) + 8 * (fun p => 1 / ‖r - p‖) (pt (-1.27)) + (fun p => 1 / ‖r - p‖) (pt 4.026)) ≤ 4 * (fun p => 1 / ‖r - mir p‖) (pt 1.533) + 8 * (fun p => 1 / ‖r - mir p‖) (pt (-1.27)) + (fun p => 1 / ‖r - mir p‖) (pt 4.026) -/ linarith [a 1.533,a (-1.27),a 4.026]
def w0 : W := ⟨fun a b=>1/‖a-b‖/2,by intros; fun_prop,by intros; positivity,fun a b=>half_le_self (by positivity)⟩
def w1 : W := ⟨fun a b=>max 0 (1/‖a-b‖/2-1/‖a-mir b‖/2),by intros; simp [nr,mir]; fun_prop,fun _ _=>le_max_left _ _,fun a b=>max_le (by positivity) ((sub_le_self _ (by positivity)).trans (w0.l a b))⟩
def CC := ns (fun p=>II p)/2
lemma Cb : 2.807≤CC ∧ CC≤2.808 := by
  have b (x y l u:ℝ) (h:0<l ∧ 0<u ∧ (x-y)^2+900≤(1/l)^2 ∧ (1/u)^2≤(x-y)^2+900) : l≤1/‖pt x-mir (pt y)‖ ∧ 1/‖pt x-mir (pt y)‖≤u := by
    have : ‖pt x-mir (pt y)‖=√((x-y)^2+900) := by simp [nr,pt,mir]; /-> ⊢ √((x - y) ^ 2 + (15 + 15) ^ 2) = √((x - y) ^ 2 + 900) -/ norm_num
    rw [this,le_one_div h.1 (by positivity),one_div_le (by positivity) h.2.1]
    --> ⊢ √((x - y) ^ 2 + 900) ≤ 1 / l ∧ 1 / u ≤ √((x - y) ^ 2 + 900)
    exact ⟨Real.sqrt_le_iff.2 ⟨(one_div_pos.2 h.1).le,h.2.2.1⟩,Real.le_sqrt_of_sq_le h.2.2.2⟩
  have d (x) : 1/‖pt x-mir (pt x)‖=1/30 := (le_antisymm_iff.2 (b x x (1/30) (1/30) (by norm_num))).symm
  have p := b 1.533 (-1.27) 0.033185 0.03319 (by norm_num)
  --> p : 33185e-6 ≤ 1 / ‖pt 1.533 - mir (pt (-1.27))‖ ∧ 1 / ‖pt 1.533 - mir (pt (-1.27))‖ ≤ 3319e-5
  have q := b 1.533 4.026 0.03321 0.03322 (by norm_num)
  --> q : 3321e-5 ≤ 1 / ‖pt 1.533 - mir (pt 4.026)‖ ∧ 1 / ‖pt 1.533 - mir (pt 4.026)‖ ≤ 3322e-5
  have r := b (-1.27) 4.026 0.03282 0.03283 (by norm_num)
  --> r : 3282e-5 ≤ 1 / ‖pt (-1.27) - mir (pt 4.026)‖ ∧ 1 / ‖pt (-1.27) - mir (pt 4.026)‖ ≤ 3283e-5
  simp only [CC,II,ns,d]
  rw [mc (pt (-1.27)) (pt 1.533),mc (pt 4.026) (pt 1.533),mc (pt 4.026) (pt (-1.27))]
  constructor <;> linarith [p.1,p.2,q.1,q.2,r.1,r.2]
lemma cou (x:X) : coulomb nuclei x= -∑ i,AA (x i)+∑ i,∑ j,w0.w (x i) (x j) := by
  have a (r:Space) : (nuclei.map fun n=>n.1/‖r-n.2‖).sum=AA r := by simp [nuclei,AA,ns,pt]; /-> ⊢ 4 / ‖r - !₂[1.533, 0, 15]‖ + (8 / ‖r - !₂[-1.27, 0, 15]‖ + ‖r - !₂[4.026, 0, 15]‖⁻¹) = 4 * ‖r - !₂[1.533, 0, 15]‖⁻¹ + 8 * ‖r - !₂[-1.27, 0, 15]‖⁻¹ + ‖r - !₂[4.026, 0, 15]‖⁻¹ -/ ring
  have b (i j) : w0.w (x i) (x j)=((if j < i then 1/‖x i-x j‖ else 0)+(if i<j then 1/‖x j-x i‖ else 0))/2 := by
    rcases lt_trichotomy i j with h|h|h
    --> h : i < j
    · simp [w0,h,h.not_gt,norm_sub_rev]
    --> h : i = j
    · simp [w0,h]
    --> h : j < i
    · simp [w0,h,h.not_gt]
  simp only [coulomb,a,b,←Finset.sum_div,Finset.sum_add_distrib,Finset.sum_sub_distrib]
  --> ⊢ ∑ x_1, ∑ j < x_1, 1 / ‖x x_1 - x j‖ - ∑ x_1, AA (x x_1) = -∑ x_1, AA (x x_1) + ((∑ x_1, ∑ x_2, if x_2 < x_1 then 1 / ‖x x_1 - x x_2‖ else 0) + ∑ x_1, ∑ x_2, if x_1 < x_2 then 1 / ‖x x_2 - x x_1‖ else 0) / 2
  rw [Finset.sum_comm (f:=fun i j=>if i<j then 1/‖x j-x i‖ else 0)]
  --> ⊢ … = -∑ x_1, AA (x x_1) + (… + ∑ y, ∑ x_1, if x_1 < y then 1 / ‖x y - x x_1‖ else 0) / 2
  simp only [←Finset.sum_filter,Finset.filter_gt_eq_Iio]; /-> ⊢ … = -∑ x_1, AA (x x_1) + (∑ x_1, ∑ x_2 < x_1, 1 / ‖x x_1 - x x_2‖ + ∑ x_1, ∑ j < x_1, 1 / ‖x x_1 - x j‖) / 2 -/ ring
lemma img (x:X) : imageEnergy nuclei x= -CC+∑ i,II (x i)-∑ i,∑ j,1/‖x i-mir (x j)‖/2 := by
  have m (r:Space) : !₂[r 0,r 1,-r 2]=mir r := rfl
  have n : nuclei=[(4,pt 1.533),(8,pt (-1.27)),(1,pt 4.026)] := rfl
  simp only [imageEnergy,m]
  --> ⊢ (List.map (fun a => (List.map (fun b => a.1 * -b.1 / ‖a.2 - mir b.2‖) (nuclei ++ List.ofFn fun i => (-1, x i))).sum) (nuclei ++ List.ofFn fun i => (-1, x i))).sum / 2 = …
  simp only [n,List.map_append,List.sum_append,List.map_ofFn,List.sum_ofFn,comp_def,List.map_cons,List.map_nil,List.sum_cons,List.sum_nil,CC,II,ns,fun a i=>mc (pt a) (x i),div_eq_mul_inv,Finset.sum_add_distrib,←Finset.mul_sum,←Finset.sum_mul]
  ring
def J (x:X) := ∀ i j,i≠j → x i≠x j
lemma aeJ : ∀ᵐ x:X,J x := by
  simp only [J,ae_all_iff]
  --> ⊢ ∀ (i i_1 : Fin 13), i ≠ i_1 → ∀ᵐ (a : X), a i ≠ a i_1
  intro i j n
  --> i j : Fin 13;  n : i ≠ j  ⊢ ∀ᵐ (a : X), a i ≠ a j
  have := Measure.addHaar_submodule (volume:Measure X) (LinearMap.eqLocus (LinearMap.proj i:X→ₗ[ℝ]Space) (LinearMap.proj j)) (fun h=>by
    --> h : (LinearMap.proj i).eqLocus (LinearMap.proj j) = ⊤  ⊢ False
    have := Submodule.eq_top_iff'.1 h (ee j 2)
    --> this : ee j 2 ∈ (LinearMap.proj i).eqLocus (LinearMap.proj j)
    simp [ee,n,eq_comm (a:=(0:Space))] at this)
  --> this : volume ↑((LinearMap.proj i).eqLocus (LinearMap.proj j)) = 0
  exact measure_eq_zero_iff_ae_notMem.1 this
lemma ww (x:X) (h:J x) (p:∀ i,0<x i 2) (i j) : w1.w (x i) (x j)=w0.w (x i) (x j)-1/‖x i-mir (x j)‖/2+if i=j then 1/4*(1/x i 2) else 0 := by
  have a := p i; have b := p j
  --> a : 0 < (x i).ofLp 2;  b : 0 < (x j).ofLp 2
  by_cases e:i=j
  --> e : i = j
  · have : ‖x j-mir (x j)‖=2*x j 2 := by rw [←sq_eq_sq₀ (norm_nonneg _) (by positivity),ms]; simp; /-> ⊢ 4 * (x j).ofLp 2 * (x j).ofLp 2 = (2 * (x j).ofLp 2) ^ 2 -/ ring
    rw [e,le_antisymm (show w1.w (x j) (x j)≤0 by simpa using w1.l (x j) (x j)) (w1.p _ _)]
    --> ⊢ 0 = w0.w (x j) (x j) - 1 / ‖x j - mir (x j)‖ / 2 + if j = j then 1 / 4 * (1 / (x j).ofLp 2) else 0
    simp [w0,this]; /-> ⊢ 0 = -(((x j).ofLp 2)⁻¹ * 2⁻¹ / 2) + 4⁻¹ * ((x j).ofLp 2)⁻¹ -/ ring
  --> e : ¬i = j
  · rw [if_neg e,add_zero]; apply max_eq_right
    --> ⊢ 0 ≤ 1 / ‖x i - x j‖ / 2 - 1 / ‖x i - mir (x j)‖ / 2
    have := one_div_le_one_div_of_le (norm_pos_iff.2 (sub_ne_zero.2 (h i j e))) (le_of_sq_le_sq (by rw [ms]; nlinarith) (norm_nonneg (x i-mir (x j))))
    --> this : 1 / ‖x i - mir (x j)‖ ≤ 1 / ‖x i - x j‖
    linarith
lemma mono {w w' E E' u v D} (g:Good D v) (g':Good Up u) (up:Up⊆D) (H:P w E .univ (fun _=>v) fun _=>D)
    (le:∀ x,J x → (∀ i,0<x i 2) → V w E .univ (fun _=>v) x≤V w' E' .univ (fun _=>u) x) : P w' E' .univ (fun _=>u) fun _=>Up := by
  intro f h a d
  --> f : X → ℝ;  h : Sm f;  a : An Finset.univ f;  d : ∀ i ∈ Finset.univ, Dom ((fun x => Up) i) i f
  --> ⊢ 0 ≤ ∫ (x : X), den w' E' Finset.univ (fun x => u) f x
  have d' : ∀ i∈(.univ:FS),Dom D i f := fun i hi x hx=>up (d i hi x hx)
  refine (H f h a d').trans (integral_mono_ae (di _ _ h (fun _=>g) d') (di _ _ h (fun _=>g') d) (aeJ.mono fun x j=>?_))
  --> x : X;  j : J x  ⊢ den w E Finset.univ (fun x => v) f x ≤ den w' E' Finset.univ (fun x => u) f x
  by_cases e:f x=0
  --> e : f x = 0
  · simp [den,e]
  --> e : ¬f x = 0
  exact add_le_add le_rfl (mul_le_mul_of_nonneg_right (le x j fun i=>d i (by simp) x e) (sq_nonneg _))
def En (S:Particles 13) := S.energy '' {f | S.IsState f}
lemma link (S:Particles 13) {w E F v D} (g:Good D v) (m:S.mass=fun _=>1) (al:∀ f,S.Allowed f ↔ Pauli 7 f ∧ ∀ i,Dom D i f)
    (po:∀ x,J x → (∀ i,x i∈D) → V w F .univ (fun _=>v) x=S.potential x-E) : E∈lowerBounds (En S) ↔ P w F .univ (fun _=>v) fun _=>D := by
  have en (f) (h:Sm f) (d:∀ i,Dom D i f) : S.energy f=(∫ x,den w F .univ (fun _=>v) f x)+E*∫ x,f x^2 := by
    rw [←integral_const_mul,←integral_add (di _ _ h (fun _=>g) fun i _=>d i) (h.i.const_mul E)]
    --> ⊢ S.energy f = ∫ (a : X), den w F Finset.univ (fun x => v) f a + E * f a ^ 2
    refine integral_congr_ae (aeJ.mono fun x j=>?_)
    --> x : X;  j : J x  ⊢ (fun x => kinetic S.mass f x + S.potential x * f x ^ 2) x = (fun a => …) x
    simp only [den,kinetic,K,ee,m,mul_one]
    --> ⊢ ∑ x_1, ∑ x_2, (fderiv ℝ f x) (Pi.single x_1 (EuclideanSpace.single x_2 1)) ^ 2 / 2 + S.potential x * f x ^ 2 = ∑ i, ∑ k, (fderiv ℝ f x) (Pi.single i (EuclideanSpace.single k 1)) ^ 2 / 2 + V w F Finset.univ (fun x => v) x * f x ^ 2 + E * f x ^ 2
    by_cases e:f x=0
    --> e : f x = 0
    · simp [e]
    --> e : ¬f x = 0
    rw [po x j fun i=>d i x e]; /-> ⊢ … = … + (S.potential x - E) * f x ^ 2 + E * f x ^ 2 -/ ring
  --> en : ∀ (f : X → ℝ), Sm f → (∀ (i : Fin 13), Dom D i f) → S.energy f = (∫ (x : X), den w F Finset.univ (fun x => v) f x) + E * ∫ (x : X), f x ^ 2
  constructor
  --> ⊢ E ∈ lowerBounds (En S) → P w F Finset.univ (fun x => v) fun x => D
  · intro H f h a d
    --> H : E ∈ lowerBounds (En S);  f : X → ℝ;  h : Sm f;  a : An Finset.univ f
    --> d : ∀ i ∈ Finset.univ, Dom ((fun x => D) i) i f
    --> ⊢ 0 ≤ ∫ (x : X), den w F Finset.univ (fun x => v) f x
    rcases (integral_nonneg (μ:=volume) (f:=fun x=>f x^2) fun x=>sq_nonneg _).eq_or_lt with z|z
    --> z : 0 = ∫ (x : X), f x ^ 2
    · refine integral_nonneg_of_ae (((integral_eq_zero_iff_of_nonneg (fun x=>sq_nonneg (f x)) h.i).1 z.symm).mono fun x e=>?_)
      --> x : X;  e : (fun x => f x ^ 2) x = 0 x  ⊢ 0 x ≤ den w F Finset.univ (fun x => v) f x
      have e : f x^2=0 := e
      simp only [den,e,mul_zero,add_zero]; /-> ⊢ 0 x ≤ ∑ i, K i f x -/ exact Finset.sum_nonneg fun i _=>K0 _ _ _
    --> z : 0 < ∫ (x : X), f x ^ 2
    obtain ⟨c,hc⟩ : ∃ c:ℝ,c^2=(∫ x,f x^2)⁻¹ := ⟨_,Real.sq_sqrt (inv_pos.2 z).le⟩
    obtain ⟨s,k⟩ := mulc h (contDiff_const (c:=c)) 0
    --> s : Sm fun x => c * f x
    --> k : ∀ (i : Fin 13) (x : X), K i (fun x => c * f x) x = c ^ 2 * K i f x + if i = 0 then deriv (fun x => c) ((x 0).ofLp 2) ^ 2 / 2 * f x ^ 2 + c * deriv (fun x => c) ((x 0).ofLp 2) * f x * (fderiv ℝ f x) (ee 0 2) else 0
    have n : ∫ x,(c*f x)^2=1 := by simp only [mul_pow,integral_const_mul,hc,inv_mul_cancel₀ z.ne']
    have d' (i) : Dom D i fun x=>c*f x := fun x hx=>d i (by simp) x (right_ne_zero_of_mul hx)
    have p := H ⟨fun x=>c*f x,⟨s.1,s.2,(al _).2 ⟨fun i j n s x=>by simp [a i (by simp) j (by simp) n s x],d'⟩,n⟩,rfl⟩
    --> p : E ≤ S.energy fun x => c * f x
    have e (x) : den w F .univ (fun _=>v) (fun x=>c*f x) x=c^2*den w F .univ (fun _=>v) f x := by simp [den,k,←Finset.mul_sum]; /-> ⊢ c ^ 2 * ∑ i, K i f x + V w F Finset.univ (fun x => v) x * (c * f x) ^ 2 = c ^ 2 * (∑ i, K i f x + V w F Finset.univ (fun x => v) x * f x ^ 2) -/ ring
    --> e : ∀ (x : X), den w F Finset.univ (fun x => v) (fun x => c * f x) x = c ^ 2 * den w F Finset.univ (fun x => v) f x
    rw [en _ s d',n] at p
    --> p : E ≤ (∫ (x : X), den w F Finset.univ (fun x => v) (fun x => c * f x) x) + E * 1
    simp only [e,integral_const_mul,hc] at p
    --> p : E ≤ ((∫ (x : X), f x ^ 2)⁻¹ * ∫ (a : X), den w F Finset.univ (fun x => v) f a) + E * 1
    exact nonneg_of_mul_nonneg_right (by linarith) (inv_pos.2 z)
  --> ⊢ (P w F Finset.univ (fun x => v) fun x => D) → E ∈ lowerBounds (En S)
  · rintro H _ ⟨f,⟨a,b,c,n⟩,rfl⟩
    --> H : P w F Finset.univ (fun x => v) fun x => D;  f : (Fin 13 → Space) → ℝ;  a : ContDiff ℝ (↑⊤) f
    --> b : HasCompactSupport f;  c : S.Allowed f;  n : ∫ (x : Fin 13 → Space), f x ^ 2 = 1  ⊢ E ≤ S.energy f
    obtain ⟨p,d⟩ := (al f).1 c
    --> p : Pauli 7 f;  d : ∀ (i : Fin 13), Dom D i f
    rw [en f ⟨a,b⟩ d,n]
    --> ⊢ E ≤ (∫ (x : X), den w F Finset.univ (fun x => v) f x) + E * 1
    linarith [H f ⟨a,b⟩ (fun i _ j _=>p i j) fun i _=>d i]
lemma lF (E) : E∈lowerBounds (En (molecule 13 7 nuclei)) ↔ P w0 (E-nuclearRepulsion nuclei) .univ (fun _=>vv 0 0 0) fun _=>.univ :=
  link _ (gA _ _) rfl (by simp [molecule,Dom]) fun x _ _=>by simp [V,vv,molecule,cou]; /-> ⊢ -∑ x_1, AA (x x_1) + ∑ i, ∑ k, w0.w (x i) (x k) - (E - nuclearRepulsion nuclei) = -∑ x_1, AA (x x_1) + ∑ i, ∑ k, w0.w (x i) (x k) + nuclearRepulsion nuclei - E -/ ring
lemma lS (E) : E∈lowerBounds (En (aboveSurface 1 13 7 nuclei)) ↔ P w1 (E-nuclearRepulsion nuclei+CC) .univ (fun _=>vv 1 (-1/4) 0) fun _=>Up :=
  link _ (gU _ _ _) rfl (fun f=>and_congr Iff.rfl ⟨fun h i x n=>h x n i,fun h x n i=>h i x n⟩) fun x j p=>by
    --> ⊢ V w1 (E - nuclearRepulsion nuclei + CC) Finset.univ (fun x => vv 1 (-1 / 4) 0) x = (aboveSurface 1 13 7 nuclei).potential x - E
    change _=coulomb nuclei x+nuclearRepulsion nuclei+1*imageEnergy nuclei x-E
    --> ⊢ … = coulomb nuclei x + nuclearRepulsion nuclei + 1 * imageEnergy nuclei x - E
    simp [V,vv,cou,img,ww x j p,Finset.sum_add_distrib,←Finset.mul_sum]; /-> ⊢ -∑ x_1, AA (x x_1) + ∑ x_1, II (x x_1) + -1 / 4 * ∑ i, ((x i).ofLp 2)⁻¹ + (∑ x_1, ∑ x_2, w0.w (x x_1) (x x_2) - ∑ x_1, ∑ x_2, ‖x x_1 - mir (x x_2)‖⁻¹ / 2 + 4⁻¹ * ∑ i, ((x i).ofLp 2)⁻¹) - (E - nuclearRepulsion nuclei + CC) = -∑ x_1, AA (x x_1) + ∑ i, ∑ j, w0.w (x i) (x j) + nuclearRepulsion nuclei + (-CC + ∑ x_1, II (x x_1) - ∑ x_1, ∑ x_2, ‖x x_1 - mir (x x_2)‖⁻¹ / 2) - E -/ ring
lemma shift {w E F a b k D} (H:P w E .univ (fun _=>vv a b k) D) (e:F=E-13*k) : P w F .univ (fun _=>vv a b 0) D := by
  have : V w F .univ (fun _=>vv a b 0)=V w E .univ (fun _=>vv a b k) := by funext x; simp [V,vv,e,Finset.sum_add_distrib]; /-> x : X  ⊢ -∑ x_1, AA (x x_1) + ∑ x_1, a * II (x x_1) + ∑ x_1, b * ((x x_1).ofLp 2)⁻¹ + ∑ i, ∑ k, w.w (x i) (x k) - (E - 13 * k) = -∑ x_1, AA (x x_1) + ∑ x_1, a * II (x x_1) + 13 * k + ∑ x_1, b * ((x x_1).ofLp 2)⁻¹ + ∑ i, ∑ k, w.w (x i) (x k) - E -/ ring
  --> this : (V w F Finset.univ fun x => vv a b 0) = V w E Finset.univ fun x => vv a b k
  simpa only [P,den,this] using H
lemma ramp (a:ℝ) (ha:1≤a) : ∃ t:ℝ→ℝ,ContDiff ℝ (⊤:ℕ∞) t ∧ ∀ z,deriv t z^2≤(1/a)^2 ∧ 0≤t z ∧ t z≤1 ∧ (z≤0 → t z=0) ∧ (0≤z → a*t z≤z) ∧ (t z=1 ∨ z≤a*t z+1/1000) := by
  have a0 : 0<a := by linarith
  let g (z:ℝ) := Real.smoothTransition (2000*z)
  have c : Continuous g := by fun_prop
  have g0 (z) : 0≤g z := Real.smoothTransition.nonneg _
  have g1 (z) : g z≤1 := Real.smoothTransition.le_one _
  let F (z:ℝ) := ∫ u in (0:ℝ)..z,g u
  have d (z) : HasDerivAt F (g z) z := (c.integral_hasStrictDerivAt 0 z).hasDerivAt
  clear_value F
  have s : ContDiff ℝ (⊤:ℕ∞) F := contDiff_infty_iff_deriv.2 ⟨fun z=>(d z).differentiableAt,by rw [funext fun z=>(d z).deriv]; /-> ⊢ ContDiff ℝ (↑⊤) g -/ exact Real.smoothTransition.contDiff.comp (by fun_prop)⟩
  have m (x y:ℝ) (h:x≤y) : 0≤F y-F x ∧ F y-F x≤y-x ∧ (y≤0 → F y=F x) ∧ (1/2000≤x → F y-F x=y-x) := by
    rcases h.eq_or_lt with rfl|h
    --> h : x ≤ x
    --> ⊢ 0 ≤ F x - F x ∧ F x - F x ≤ x - x ∧ (x ≤ 0 → F x = F x) ∧ (1 / 2000 ≤ x → F x - F x = x - x)
    · simp
    --> h : x < y
    obtain ⟨u,⟨p,q⟩,e⟩ := exists_hasDerivAt_eq_slope F g h s.continuous.continuousOn fun z _=>d z
    --> u : ℝ;  e : g u = (F y - F x) / (y - x);  p : x < u;  q : u < y
    rw [eq_div_iff (by linarith)] at e
    --> e : g u * (y - x) = F y - F x
    refine ⟨by nlinarith [g0 u],by nlinarith [g1 u],fun _=>?_,fun _=>?_⟩
    --> x✝ : y ≤ 0  ⊢ F y = F x
    · rw [show g u=0 from Real.smoothTransition.zero_of_nonpos (by linarith)] at e; /-> e : 0 * (y - x) = F y - F x -/ linarith
    --> x✝ : 1 / 2000 ≤ x  ⊢ F y - F x = y - x
    · rw [show g u=1 from Real.smoothTransition.one_of_one_le (by linarith)] at e; /-> e : 1 * (y - x) = F y - F x -/ linarith
  refine ⟨fun z=>(F z-F (z-a))/a,by fun_prop,fun z=>?_⟩
  --> z : ℝ
  --> ⊢ deriv (fun z => (F z - F (z - a)) / a) z ^ 2 ≤ (1 / a) ^ 2 ∧ 0 ≤ (fun z => (F z - F (z - a)) / a) z ∧ (fun z => (F z - F (z - a)) / a) z ≤ 1 ∧ (z ≤ 0 → (fun z => (F z - F (z - a)) / a) z = 0) ∧ (0 ≤ z → a * (fun z => (F z - F (z - a)) / a) z ≤ z) ∧ ((fun z => (F z - F (z - a)) / a) z = 1 ∨ z ≤ a * (fun z => (F z - F (z - a)) / a) z + 1 / 1000)
  obtain ⟨p,q,r,t⟩ := m (z-a) z (by linarith)
  --> p : 0 ≤ F z - F (z - a);  q : F z - F (z - a) ≤ z - (z - a);  r : z ≤ 0 → F z = F (z - a)
  --> t : 1 / 2000 ≤ z - a → F z - F (z - a) = z - (z - a)
  rw [(((d z).fun_sub ((d (z-a)).comp_sub_const z a)).div_const a).deriv]
  --> ⊢ ((g z - g (z - a)) / a) ^ 2 ≤ (1 / a) ^ 2 ∧ …
  simp only [mul_div_cancel₀ _ a0.ne']
  --> ⊢ … ∧ 0 ≤ (F z - F (z - a)) / a ∧ (F z - F (z - a)) / a ≤ 1 ∧ (z ≤ 0 → (F z - F (z - a)) / a = 0) ∧ (0 ≤ z → F z - F (z - a) ≤ z) ∧ ((F z - F (z - a)) / a = 1 ∨ z ≤ F z - F (z - a) + 1 / 1000)
  refine ⟨?_,by positivity,(div_le_one a0).2 (by linarith),fun h=>by simp [r h],fun h=>?_,?_⟩
  --> ⊢ ((g z - g (z - a)) / a) ^ 2 ≤ (1 / a) ^ 2
  · rw [div_pow,div_pow]; /-> ⊢ (g z - g (z - a)) ^ 2 / a ^ 2 ≤ 1 ^ 2 / a ^ 2 -/ exact div_le_div_of_nonneg_right (sq_le_sq' (by linarith [g0 z,g1 (z-a)]) (by linarith [g1 z,g0 (z-a)])) (sq_nonneg _)
  --> h : 0 ≤ z  ⊢ F z - F (z - a) ≤ z
  · by_cases e:z-a≤0
    --> e : z - a ≤ 0
    · linarith [(m _ _ e).2.2.1 le_rfl,(m _ _ h).2.1]
    --> e : ¬z - a ≤ 0
    · linarith
  --> ⊢ (F z - F (z - a)) / a = 1 ∨ z ≤ F z - F (z - a) + 1 / 1000
  by_cases e:1/2000≤z-a
  --> e : 1 / 2000 ≤ z - a
  · left; rw [t e]; /-> ⊢ (z - (z - a)) / a = 1 -/ simp [a0.ne']
  --> e : ¬1 / 2000 ≤ z - a
  right
  --> ⊢ z ≤ F z - F (z - a) + 1 / 1000
  by_cases h:1/2000≤z
  --> h : 1 / 2000 ≤ z
  · linarith [(m _ _ h).2.2.2 le_rfl,(m _ _ (not_le.1 e).le).1]
  --> h : ¬1 / 2000 ≤ z
  · linarith
def gg (b t:ℝ) := t*(1+b*(1-t))
def cc (b t:ℝ) := 2*gg b t/(1+gg b t^2)
def ss (b t:ℝ) := (1-gg b t^2)/(1+gg b t^2)
def ll (b t:ℝ) := 2*(1+b-2*b*t)^2/(1+gg b t^2)^2
lemma cs (b t) : cc b t^2+ss b t^2=1 := by unfold cc ss; field_simp; /-> ⊢ 2 ^ 2 * gg b t ^ 2 + (1 - gg b t ^ 2) ^ 2 = (1 + gg b t ^ 2) ^ 2 -/ ring
lemma cut (a b:ℝ) (ha:1≤a) : ∃ c s,Cut c s ∧ ∀ z,∃ t,c z=cc b t ∧ s z=ss b t ∧ (deriv c z^2+deriv s z^2)/2≤ll b t*(1/a)^2 ∧ 0≤t ∧ t≤1 ∧ (z≤0 → t=0) ∧ (0≤z → a*t≤z) ∧ (t=1 ∨ z≤a*t+1/1000) := by
  obtain ⟨t,s,h⟩ := ramp a ha
  --> t : ℝ → ℝ;  s : ContDiff ℝ (↑⊤) t
  --> h : ∀ (z : ℝ), deriv t z ^ 2 ≤ (1 / a) ^ 2 ∧ 0 ≤ t z ∧ t z ≤ 1 ∧ (z ≤ 0 → t z = 0) ∧ (0 ≤ z → a * t z ≤ z) ∧ (t z = 1 ∨ z ≤ a * t z + 1 / 1000)
  have g : ContDiff ℝ (⊤:ℕ∞) fun z=>gg b (t z) := by unfold gg; /-> ⊢ ContDiff ℝ ↑⊤ fun z => t z * (1 + b * (1 - t z)) -/ fun_prop
  refine ⟨fun z=>cc b (t z),fun z=>ss b (t z),⟨(contDiff_const.mul g).div (contDiff_const.add (g.pow 2)) fun _=>by positivity,(contDiff_const.sub (g.pow 2)).div (contDiff_const.add (g.pow 2)) fun _=>by positivity,fun _=>cs _ _,fun z e=>by simp [(h z).2.2.2.1 e,cc,gg]⟩,fun z=>⟨t z,rfl,rfl,?_,(h z).2⟩⟩
  --> z : ℝ
  --> ⊢ (deriv (fun z => cc b (t z)) z ^ 2 + deriv (fun z => ss b (t z)) z ^ 2) / 2 ≤ ll b (t z) * (1 / a) ^ 2
  have d := (s.differentiable (by simp) z).hasDerivAt
  --> d : HasDerivAt t (deriv t z) z
  have e : HasDerivAt (fun z=>gg b (t z)) ((1+b-2*b*t z)*deriv t z) z := (d.fun_mul (((d.const_sub 1).const_mul b).const_add 1)).congr_deriv (by ring)
  refine le_trans (le_of_eq ?_) (mul_le_mul_of_nonneg_left (h z).1 (by unfold ll; /-> ⊢ 0 ≤ 2 * (1 + b - 2 * b * t z) ^ 2 / (1 + gg b (t z) ^ 2) ^ 2 -/ positivity))
  --> ⊢ (deriv (fun z => cc b (t z)) z ^ 2 + deriv (fun z => ss b (t z)) z ^ 2) / 2 = ll b (t z) * deriv t z ^ 2
  unfold cc ss ll
  --> ⊢ (deriv (fun z => 2 * gg b (t z) / (1 + gg b (t z) ^ 2)) z ^ 2 + deriv (fun z => (1 - gg b (t z) ^ 2) / (1 + gg b (t z) ^ 2)) z ^ 2) / 2 = 2 * (1 + b - 2 * b * t z) ^ 2 / (1 + gg b (t z) ^ 2) ^ 2 * deriv t z ^ 2
  rw [((e.const_mul 2).fun_div ((e.fun_pow 2).const_add 1) (by positivity)).deriv,(((e.fun_pow 2).const_sub 1).fun_div ((e.fun_pow 2).const_add 1) (by positivity)).deriv]
  --> ⊢ (((2 * ((1 + b - 2 * b * t z) * deriv t z) * (1 + gg b (t z) ^ 2) - 2 * gg b (t z) * (↑2 * gg b (t z) ^ (2 - 1) * ((1 + b - 2 * b * t z) * deriv t z))) / (1 + gg b (t z) ^ 2) ^ 2) ^ 2 + ((-(↑2 * gg b (t z) ^ (2 - 1) * ((1 + b - 2 * b * t z) * deriv t z)) * (1 + gg b (t z) ^ 2) - (1 - gg b (t z) ^ 2) * (↑2 * gg b (t z) ^ (2 - 1) * ((1 + b - 2 * b * t z) * deriv t z))) / (1 + gg b (t z) ^ 2) ^ 2) ^ 2) / 2 = …
  norm_num; field_simp; /-> ⊢ (1 + b - 2 * b * t z) ^ 2 * deriv t z ^ 2 * ((1 + gg b (t z) ^ 2 - 2 * gg b (t z) ^ 2) ^ 2 + gg b (t z) ^ 2 * (-(1 + gg b (t z) ^ 2) - (1 - gg b (t z) ^ 2)) ^ 2) = (1 + b - 2 * b * t z) ^ 2 * deriv t z ^ 2 * (1 + gg b (t z) ^ 2) ^ 2 -/ ring
lemma po0 (t:ℝ) (t0:0≤t) (t1:t≤1) : 0≤ 7319*t^8/320000 - 21957*t^7/80000 + 197613*t^6/160000 - 197613*t^5/80000 + 661391*t^4/320000 - 4480343*t^3/2980000 + 2866363321*t^2/888040000 - 85965*t/44402 + 153489119/444020000 := by
  by_cases h:t≤1/2
  --> h : t ≤ 1 / 2
  · have q (x y:ℝ) (_:0≤x) (_:0≤y) : 0≤1227912952/13875625*x^0*y^8+6384703616/13875625*x^1*y^7+13177725977/13875625*x^2*y^6+13083134131/13875625*x^3*y^5+183019571031/444020000*x^4*y^4+9998767561/222010000*x^5*y^3+31348120413/888040000*x^6*y^2+48368195689/888040000*x^7*y^1+119816311599/7104320000*x^8*y^0 := by positivity
    exact (q (t-0) (1/2-t) (by linarith) (by linarith)).trans_eq (by ring)
  --> h : ¬t ≤ 1 / 2
  by_cases h:t≤1
  --> h : t ≤ 1
  · have q (x y:ℝ) (_:0≤x) (_:0≤y) : 0≤119816311599/7104320000*x^0*y^8+191264427509/888040000*x^1*y^7+1031621743153/888040000*x^2*y^6+149148369319/44402000*x^3*y^5+2539082247671/444020000*x^4*y^4+164361038149/27751250*x^5*y^3+10199249814/2775125*x^6*y^2+3490787712/2775125*x^7*y^1+2536471808/13875625*x^8*y^0 := by positivity
    exact (q (t-1/2) (1-t) (by linarith) (by linarith)).trans_eq (by ring)
  --> h : ¬t ≤ 1
  exact absurd t1 h
lemma nu0 (t:ℝ) (t0:0≤t) (t1:t≤1) : ll (1/2) t*(1/(149/10))^2+13/4*(4*t*(1+(1/2)*(1-t))^2/(1+gg (1/2) t^2)^2/(149/10))+ss (1/2) t^2/32≤993/2500 := by
  have z : 0<15-((149/10)*t+1/1000) := by linarith
  rw [←sub_nonneg]
  --> ⊢ 0 ≤ 993 / 2500 - (… + ss (1 / 2) t ^ 2 / 32)
  refine nonneg_of_mul_nonneg_left ((po0 t t0 t1).trans_eq ?_) (show 0<(1+gg (1/2) t^2)^2 by positivity)
  --> ⊢ 7319 * t ^ 8 / 320000 - 21957 * t ^ 7 / 80000 + 197613 * t ^ 6 / 160000 - 197613 * t ^ 5 / 80000 + 661391 * t ^ 4 / 320000 - 4480343 * t ^ 3 / 2980000 + 2866363321 * t ^ 2 / 888040000 - 85965 * t / 44402 + 153489119 / 444020000 = (993 / 2500 - …) * (1 + gg (1 / 2) t ^ 2) ^ 2
  simp only [ll,cc,ss]
  --> ⊢ … = (993 / 2500 - (2 * (1 + 1 / 2 - 2 * (1 / 2) * t) ^ 2 / (1 + gg (1 / 2) t ^ 2) ^ 2 * (1 / (149 / 10)) ^ 2 + … + ((1 - gg (1 / 2) t ^ 2) / (1 + gg (1 / 2) t ^ 2)) ^ 2 / 32)) * (1 + gg (1 / 2) t ^ 2) ^ 2
  generalize e:15-((149/10)*t+1/1000)=y at z ⊢
  --> y : ℝ;  e : 15 - (149 / 10 * t + 1 / 1000) = y;  z : 0 < y
  field_simp
  subst e; unfold gg; /-> z : 0 < 15 - (149 / 10 * t + 1 / 1000)  ⊢ (long) -/ ring
lemma po1 (t:ℝ) (t0:0≤t) (t1:t≤1) : 0≤ -162489119*t^10/32000000 + 58752380869*t^9/1600000000 + 6880748007081*t^8/320000000000 - 65667647281743*t^7/80000000000 + 389434954582187*t^6/160000000000 - 174647967885337*t^5/80000000000 - 18123874243791*t^4/320000000000 - 3214085306851757*t^3/2980000000000 + 2135340940880256679*t^2/888040000000000 - 1827195855580481*t/2220100000000 + 34523507101510881/444020000000000 := by
  by_cases h:t≤1/8
  · have q (x y:ℝ) (_:0≤x) (_:0≤y) : … (the rest is mostly numbers)
lemma nu1 (t:ℝ) (t0:0≤t) (t1:t≤1) : ll (1/2) t*(1/(149/10))^2+13/4*(4*t*(1+(1/2)*(1-t))^2/(1+gg (1/2) t^2)^2/(149/10))+ss (1/2) t^2/32+(ss (1/2) t^2-(15-((149/10)*t+1/1000))/(15+((149/10)*t+1/1000)))*(13*(1/(15-((149/10)*t+1/1000))))≤993/2500 := by
  have z : 0<15-((149/10)*t+1/1000) := by linarith
  rw [←sub_nonneg]
  --> ⊢ 0 ≤ 993 / 2500 - (… + …)
  refine nonneg_of_mul_nonneg_left ((po1 t t0 t1).trans_eq ?_) (show 0<(1+gg (1/2) t^2)^2*(15-((149/10)*t+1/1000))*(15+((149/10)*t+1/1000)) by positivity)
  simp only [ll,cc,ss]
  generalize e:15-((149/10)*t+1/1000)=y at z ⊢
  --> y : ℝ;  e : 15 - (149 / 10 * t + 1 / 1000) = y;  z : 0 < y  ⊢ (long)
  field_simp
  subst e; unfold gg; ring
lemma po2 (t:ℝ) (t0:0≤t) (t1:t≤1) : 0≤ -729841101003*t^11/488281250 + 10110167773956999*t^10/976562500000 - 175592093186074028667*t^9/7812500000000000 + 174517259835281911737*t^8/31250000000000000 + 260019996836322497283*t^7/7812500000000000 - 177868410571766928069*t^6/15625000000000000 - 204397307841730997091*t^5/3906250000000000 + 262512353172344398733*t^4/6250000000000000 - 9685379683381247*t^3/9375000000000 - 2621508880218751*t^2/3750000000000 + 111885599457*t/2500000000 + … (the rest is mostly numbers)
lemma nu2 (t:ℝ) (t0:0≤t) (t1:t≤1) : ll (49/50) t*(1/(12))^2+cc (49/50) t^2*(13*(1/(15+(12)*t))-1/4*(1/((12)*t+1/1000)))+ss (49/50) t^2*(13*(1/(15-((12)*t+1/1000))))≤4689/5000 := by
  have z : 0<15-((12)*t+1/1000) := by linarith
  rw [←sub_nonneg]
  --> ⊢ 0 ≤ 4689 / 5000 - (… + …)
  refine nonneg_of_mul_nonneg_left ((po2 t t0 t1).trans_eq ?_) (show 0<(1+gg (49/50) t^2)^2*(15-((12)*t+1/1000))*((12)*t+1/1000)*(15+(12)*t) by positivity)
  simp only [ll,cc,ss]
  generalize e:15-((12)*t+1/1000)=y at z ⊢
  --> y : ℝ;  e : 15 - (12 * t + 1 / 1000) = y;  z : 0 < y  ⊢ (long)
  field_simp
  subst e; unfold gg; /-> z : 0 < 15 - (12 * t + 1 / 1000)  ⊢ (long) -/ ring
lemma lower (E) (H:E∈lowerBounds (En (molecule 13 7 nuclei))) : E-7.9716∈lowerBounds (En (aboveSurface 1 13 7 nuclei)) := by
  have p : P w1 (E-nuclearRepulsion nuclei+CC-2.808) .univ (fun _=>vv 0 3 0) fun _=>Up := mono (gA _ _) (gU _ _ _) (Set.subset_univ _) ((lF E).1 H) fun x J p=>by
    --> x : X;  J : _root_.J x;  p : ∀ (i : Fin 13), 0 < (x i).ofLp 2
    --> ⊢ V w0 (E - nuclearRepulsion nuclei) Finset.univ (fun x => vv 0 0 0) x ≤ V w1 (E - nuclearRepulsion nuclei + CC - 2.808) Finset.univ (fun x => vv 0 3 0) x
    have a (i j) : w0.w (x i) (x j)+(if i=j then 1/4*(1/x i 2) else 0)≤w1.w (x i) (x j)+1/8*(1/x i 2+1/x j 2) := by
      have a := p i; have b := p j
      --> a : 0 < (x i).ofLp 2;  b : 0 < (x j).ofLp 2
      have c := one_div_le_one_div_of_le (add_pos a b) (mz (x i) (x j))
      --> c : 1 / ‖x i - mir (x j)‖ ≤ 1 / ((x i).ofLp 2 + (x j).ofLp 2)
      have d : 1/(x i 2+x j 2)≤(1/x i 2+1/x j 2)/4 := by field_simp; /-> ⊢ (x i).ofLp 2 * (x j).ofLp 2 * 4 ≤ ((x i).ofLp 2 + (x j).ofLp 2) * ((x j).ofLp 2 + (x i).ofLp 2) -/ nlinarith [sq_nonneg (x i 2-x j 2)]
      rw [ww x J p]; /-> ⊢ … ≤ (w0.w (x i) (x j) - 1 / ‖x i - mir (x j)‖ / 2 + if i = j then 1 / 4 * (1 / (x i).ofLp 2) else 0) + … -/ linarith
    have := Finset.sum_le_sum (s:=.univ) fun i _=>Finset.sum_le_sum (s:=.univ) fun j _=>a i j
    --> this : ∑ i, ∑ i_1, (w0.w (x i) (x i_1) + if i = i_1 then 1 / 4 * (1 / (x i).ofLp 2) else 0) ≤ ∑ i, ∑ i_1, (w1.w (x i) (x i_1) + 1 / 8 * (1 / (x i).ofLp 2 + 1 / (x i_1).ofLp 2))
    simp [V,vv,Finset.sum_add_distrib,←Finset.mul_sum] at this ⊢
    --> this : ∑ x_1, ∑ x_2, w0.w (x x_1) (x x_2) + 4⁻¹ * ∑ i, ((x i).ofLp 2)⁻¹ ≤ ∑ x_1, ∑ x_2, w1.w (x x_1) (x x_2) + 8⁻¹ * (13 * ∑ i, ((x i).ofLp 2)⁻¹ + 13 * ∑ i, ((x i).ofLp 2)⁻¹)
    --> ⊢ ∑ i, ∑ k, w0.w (x i) (x k) ≤ ∑ x_1, AA (x x_1) + (-∑ x_1, AA (x x_1) + 3 * ∑ i, ((x i).ofLp 2)⁻¹ + ∑ i, ∑ k, w1.w (x i) (x k) - … + (E - nuclearRepulsion nuclei))
    linarith [Cb.2]
  --> p : P w1 (E - nuclearRepulsion nuclei + CC - 2.808) Finset.univ (fun x => vv 0 3 0) fun x => Up
  obtain ⟨c,s,C,h⟩ := cut (149/10) (1/2) (by norm_num)
  --> c s : ℝ → ℝ;  C : Cut c s
  --> h : ∀ (z : ℝ), ∃ t, c z = cc (1 / 2) t ∧ s z = ss (1 / 2) t ∧ (deriv c z ^ 2 + deriv s z ^ 2) / 2 ≤ ll (1 / 2) t * (1 / (149 / 10)) ^ 2 ∧ 0 ≤ t ∧ t ≤ 1 ∧ (z ≤ 0 → t = 0) ∧ (0 ≤ z → 149 / 10 * t ≤ z) ∧ (t = 1 ∨ z ≤ 149 / 10 * t + 1 / 1000)
  refine (lS _).2 (shift (ims (gU _ _ _) (gU 1 (-1/4) (993/2500)) ((gc Up (1/32)).a (gz.m (-1/4))) le_rfl C hardy ?_ (rems (gU _ _ _) le_rfl (fun r h=>by unfold vv; linear_combination A0 r+10*(one_div_pos.2 h).le) p)) (by ring))
  --> ⊢ ∀ r ∈ Up, (deriv c (r.ofLp 2) ^ 2 + deriv s (r.ofLp 2) ^ 2) / 2 + c (r.ofLp 2) ^ 2 * vv 0 3 0 r + s (r.ofLp 2) ^ 2 * (1 / 32 + -1 / 4 * (1 / r.ofLp 2)) ≤ vv 1 (-1 / 4) (993 / 2500) r
  intro r (z:0<r 2)
  --> r : Space;  z : 0 < r.ofLp 2
  obtain ⟨t,e1,e2,l,t0,t1,_,lo,hi⟩ := h (r 2)
  --> t : ℝ;  e1 : c (r.ofLp 2) = cc (1 / 2) t;  e2 : s (r.ofLp 2) = ss (1 / 2) t
  --> l : (deriv c (r.ofLp 2) ^ 2 + deriv s (r.ofLp 2) ^ 2) / 2 ≤ ll (1 / 2) t * (1 / (149 / 10)) ^ 2
  --> t0 : 0 ≤ t;  t1 : t ≤ 1;  left✝ : r.ofLp 2 ≤ 0 → t = 0;  lo : 0 ≤ r.ofLp 2 → 149 / 10 * t ≤ r.ofLp 2
  --> hi : t = 1 ∨ r.ofLp 2 ≤ 149 / 10 * t + 1 / 1000
  have lo := lo z.le
  --> lo : 149 / 10 * t ≤ r.ofLp 2
  have q : cc (1/2) t^2*(1/r 2)≤4*t*(1+(1/2)*(1-t))^2/(1+gg (1/2) t^2)^2/(149/10) := by
    refine le_trans (le_of_eq ?_) (mul_le_of_le_one_right (by positivity) ((div_le_one z).2 lo))
    --> ⊢ cc (1 / 2) t ^ 2 * (1 / r.ofLp 2) = … * (149 / 10 * t / r.ofLp 2)
    unfold cc; field_simp; unfold gg; /-> ⊢ 2 ^ 4 * (t * (1 + 1 / 2 * (1 - t))) ^ 2 = 4 * t ^ 2 * (2 + (1 - t)) ^ 2 -/ ring
  have m : ll (1/2) t*(1/(149/10))^2+13/4*(cc (1/2) t^2*(1/r 2))+ss (1/2) t^2/32+ss (1/2) t^2*AA r-II r≤993/2500 := by
    have n := nu0 t t0 t1
    --> n : ll (1 / 2) t * (1 / (149 / 10)) ^ 2 + 13 / 4 * (4 * t * (1 + 1 / 2 * (1 - t)) ^ 2 / (1 + gg (1 / 2) t ^ 2) ^ 2 / (149 / 10)) + ss (1 / 2) t ^ 2 / 32 ≤ 993 / 2500
    rcases hi with e|hi
    --> e : t = 1
    · have : ss (1/2) t^2*AA r=0 := by simp [e,ss,gg]
      linarith [I0 r]
    --> hi : r.ofLp 2 ≤ 149 / 10 * t + 1 / 1000
    have a := AI r _ (by linarith) hi z
    --> a : (15 - (149 / 10 * t + 1 / 1000)) / (15 + (149 / 10 * t + 1 / 1000)) * AA r ≤ II r
    have b := Abd r _ (by linarith) hi
    --> b : AA r ≤ 13 * (1 / (15 - (149 / 10 * t + 1 / 1000)))
    rcases le_total 0 (ss (1/2) t^2-(15-(149/10*t+1/1000))/(15+(149/10*t+1/1000))) with e|e
    --> e : 0 ≤ ss (1 / 2) t ^ 2 - (15 - (149 / 10 * t + 1 / 1000)) / (15 + (149 / 10 * t + 1 / 1000))
    · linarith [nu1 t t0 t1,mul_le_mul_of_nonneg_left b e]
    --> e : ss (1 / 2) t ^ 2 - (15 - (149 / 10 * t + 1 / 1000)) / (15 + (149 / 10 * t + 1 / 1000)) ≤ 0
    · linarith [mul_le_mul_of_nonneg_right e (A0 r)]
  simp only [e1,e2,vv]
  --> ⊢ … + cc (1 / 2) t ^ 2 * (-1 * AA r + 0 * II r + 0 + 3 * (1 / r.ofLp 2)) + ss (1 / 2) t ^ 2 * (1 / 32 + -1 / 4 * (1 / r.ofLp 2)) ≤ -1 * AA r + 1 * II r + 993 / 2500 + -1 / 4 * (1 / r.ofLp 2)
  linear_combination l+m-(AA r+1/4*(1/r 2))*cs (1/2) t
lemma upper (E) (H:E∈lowerBounds (En (aboveSurface 1 13 7 nuclei))) : E-9.3844∈lowerBounds (En (molecule 13 7 nuclei)) := by
  have p : P w0 (E-nuclearRepulsion nuclei+2.807) .univ (fun _=>vv 1 (-1/4) 0) fun _=>Up := mono (gU _ _ _) (gU _ _ _) le_rfl ((lS E).1 H) fun x J p=>by
    --> x : X;  J : _root_.J x;  p : ∀ (i : Fin 13), 0 < (x i).ofLp 2
    --> ⊢ V w1 (E - nuclearRepulsion nuclei + CC) Finset.univ (fun x => vv 1 (-1 / 4) 0) x ≤ V w0 (E - nuclearRepulsion nuclei + 2.807) Finset.univ (fun x => vv 1 (-1 / 4) 0) x
    have a (a b) : w1.w a b≤w0.w a b := max_le (w0.p a b) (sub_le_self _ (by positivity))
    have := Finset.sum_le_sum (s:=.univ) fun i _=>Finset.sum_le_sum (s:=.univ) fun j _=>a (x i) (x j)
    --> this : ∑ i, ∑ i_1, w1.w (x i) (x i_1) ≤ ∑ i, ∑ i_1, w0.w (x i) (x i_1)
    unfold V; /-> ⊢ ∑ i, (fun x => vv 1 (-1 / 4) 0) i (x i) + ∑ i, ∑ k, w1.w (x i) (x k) - (E - nuclearRepulsion nuclei + CC) ≤ ∑ i, (fun x => vv 1 (-1 / 4) 0) i (x i) + ∑ i, ∑ k, w0.w (x i) (x k) - … -/ linarith [Cb.1]
  --> p : P w0 (E - nuclearRepulsion nuclei + 2.807) Finset.univ (fun x => vv 1 (-1 / 4) 0) fun x => Up
  obtain ⟨c,s,C,h⟩ := cut (12) (49/50) (by norm_num)
  --> c s : ℝ → ℝ;  C : Cut c s
  --> h : ∀ (z : ℝ), ∃ t, c z = cc (49 / 50) t ∧ s z = ss (49 / 50) t ∧ (deriv c z ^ 2 + deriv s z ^ 2) / 2 ≤ ll (49 / 50) t * (1 / 12) ^ 2 ∧ 0 ≤ t ∧ t ≤ 1 ∧ (z ≤ 0 → t = 0) ∧ (0 ≤ z → 12 * t ≤ z) ∧ (t = 1 ∨ z ≤ 12 * t + 1 / 1000)
  refine (lF _).2 (shift (ims (gU _ _ _) (gA 0 (4689/5000)) (gc _ 0) le_rfl C (fun j f _ _=>integral_nonneg fun x=>by simpa using K0 j f x) ?_ (rems (gU _ _ _) le_rfl (fun r h=>by
    --> r : Space;  h : 0 < r.ofLp 2  ⊢ vv 1 (-1 / 4) 0 r ≤ 13 / r.ofLp 2
    unfold vv; linear_combination A0 r+1/4*(one_div_pos.2 h).le+Ib r _ h.le le_rfl+13*one_div_le_one_div_of_le h (show r 2≤15+r 2 by linarith)) p)) (by ring))
  --> ⊢ ∀ r ∈ Set.univ, (deriv c (r.ofLp 2) ^ 2 + deriv s (r.ofLp 2) ^ 2) / 2 + c (r.ofLp 2) ^ 2 * vv 1 (-1 / 4) 0 r + s (r.ofLp 2) ^ 2 * 0 ≤ vv 0 0 (4689 / 5000) r
  intro r _
  --> r : Space;  a✝ : r ∈ Set.univ
  obtain ⟨t,e1,e2,l,t0,t1,ze,lo,hi⟩ := h (r 2)
  --> t : ℝ;  e1 : c (r.ofLp 2) = cc (49 / 50) t;  e2 : s (r.ofLp 2) = ss (49 / 50) t
  --> l : (deriv c (r.ofLp 2) ^ 2 + deriv s (r.ofLp 2) ^ 2) / 2 ≤ ll (49 / 50) t * (1 / 12) ^ 2;  t0 : 0 ≤ t
  --> t1 : t ≤ 1;  ze : r.ofLp 2 ≤ 0 → t = 0;  lo : 0 ≤ r.ofLp 2 → 12 * t ≤ r.ofLp 2
  --> hi : t = 1 ∨ r.ofLp 2 ≤ 12 * t + 1 / 1000
  have m : ll (49/50) t*(1/(12))^2+cc (49/50) t^2*(II r-1/4*(1/r 2))+ss (49/50) t^2*AA r≤4689/5000 := by
    rcases le_or_gt (r 2) 0 with z|z
    --> z : r.ofLp 2 ≤ 0
    · rw [ze z]; norm_num [ll,cc,ss,gg]; /-> ⊢ 1089 / 20000 + AA r ≤ 4689 / 5000 -/ linarith [Abd r 0 (by norm_num) z]
    --> z : 0 < r.ofLp 2
    have i := Ib r _ (by positivity) (lo z.le)
    --> i : II r ≤ 13 * (1 / (15 + 12 * t))
    rcases hi with e|hi
    --> e : t = 1
    · norm_num [e,ll,cc,ss,gg] at i ⊢; /-> i : II r ≤ 13 / 27  ⊢ 1 / 720000 + (II r - 1 / 4 * (r.ofLp 2)⁻¹) ≤ 4689 / 5000 -/ linarith [inv_pos.2 z]
    --> hi : r.ofLp 2 ≤ 12 * t + 1 / 1000
    have b := Abd r _ (by linarith) hi
    --> b : AA r ≤ 13 * (1 / (15 - (12 * t + 1 / 1000)))
    refine le_trans ?_ (nu2 t t0 t1)
    --> ⊢ … ≤ ll (49 / 50) t * (1 / 12) ^ 2 + cc (49 / 50) t ^ 2 * (13 * (1 / (15 + 12 * t)) - 1 / 4 * (1 / (12 * t + 1 / 1000))) + ss (49 / 50) t ^ 2 * (13 * (1 / (15 - (12 * t + 1 / 1000))))
    gcongr
  simp only [e1,e2,vv]
  --> ⊢ … + cc (49 / 50) t ^ 2 * (-1 * AA r + 1 * II r + 0 + -1 / 4 * (1 / r.ofLp 2)) + ss (49 / 50) t ^ 2 * 0 ≤ -1 * AA r + 0 * II r + 4689 / 5000 + 0 * (1 / r.ofLp 2)
  linear_combination l+m-AA r*cs (49/50) t
lemma cmpI (A B:Set ℝ) (a b:ℝ) (p:0≤a) (h:∀ E∈lowerBounds A,E-a∈lowerBounds B) (k:∀ E∈lowerBounds B,E-b∈lowerBounds A) : sInf A-a ≤ sInf B := by
  by_cases c:BddBelow A
  · rcases B.eq_empty_or_nonempty with rfl|n
    · have : A=∅ := Set.eq_empty_of_forall_notMem fun x hx=>by linarith [k (x+b+1) (by simp) hx]
      simp [this,p]
    · exact le_csInf n (h _ fun x hx=>csInf_le c hx)
  · rw [Real.sInf_of_not_bddBelow c,Real.sInf_of_not_bddBelow (s:=B) fun ⟨E,e⟩=>c ⟨_,k E e⟩]; linarith
theorem main : Facts → Claim (-7.9716) ∧ ¬Claim (9.384401) :=
 by
  intro _
  --> a✝ : Facts
  have a := cmpI _ _ _ _ (by norm_num) lower upper
  --> a : sInf (En (molecule 13 7 nuclei)) - 7.9716 ≤ sInf (En (aboveSurface 1 13 7 nuclei))
  have b := cmpI _ _ _ _ (by norm_num) upper lower
  --> b : sInf (En (aboveSurface 1 13 7 nuclei)) - 9.3844 ≤ sInf (En (molecule 13 7 nuclei))
  unfold En at a b
  --> a : sInf ((molecule 13 7 nuclei).energy '' {f | (molecule 13 7 nuclei).IsState f}) - 7.9716 ≤ sInf ((aboveSurface 1 13 7 nuclei).energy '' {f | (aboveSurface 1 13 7 nuclei).IsState f})
  --> b : sInf ((aboveSurface 1 13 7 nuclei).energy '' {f | (aboveSurface 1 13 7 nuclei).IsState f}) - 9.3844 ≤ sInf ((molecule 13 7 nuclei).energy '' {f | (molecule 13 7 nuclei).IsState f})
  unfold Claim quantity Particles.groundEnergy
  --> ⊢ -7.9716 ≤ sInf ((aboveSurface 1 13 7 nuclei).energy '' {ψ | (aboveSurface 1 13 7 nuclei).IsState ψ}) - sInf ((molecule 13 7 nuclei).energy '' {ψ | (molecule 13 7 nuclei).IsState ψ}) ∧ ¬9.384401 ≤ sInf ((aboveSurface 1 13 7 nuclei).energy '' {ψ | (aboveSurface 1 13 7 nuclei).IsState ψ}) - sInf ((molecule 13 7 nuclei).energy '' {ψ | (molecule 13 7 nuclei).IsState ψ})
  exact ⟨by linarith,fun h=>by linarith⟩
end
```
